# Unrestricted Hartree-Fock energy of CH₃F₂N: bounds proved in Lean

## Problem

I want rigorous lower and upper bounds on the unrestricted Hartree-Fock energy of the molecule CH₃F₂N (SMILES FCNF), in hartree. I mean the global infimum over 17 spin-up and 17 spin-down real orbitals, orthonormal within each spin, with no spatial symmetry imposed. The model is nonrelativistic, with no basis set. The nuclei are fixed points, and the energy includes their repulsion. The Lean file below gives their positions in bohr.

## Result

The exact value is between -345.983 and -292.8016. The bounds differ by 15% of the size of the lower one.

## The claim in Lean 4

```lean
import Mathlib

open MeasureTheory

abbrev Space := EuclideanSpace ℝ (Fin 3)

/-- `N` quantum particles: their masses, their potential energy, and a condition on their wave function. -/
structure Particles (N : ℕ) where
  mass : Fin N → ℝ
  potential : (Fin N → Space) → ℝ
  Allowed : ((Fin N → Space) → ℝ) → Prop

def Particles.IsState {N : ℕ} (S : Particles N) (ψ : (Fin N → Space) → ℝ) : Prop :=
  ContDiff ℝ (⊤ : ℕ∞) ψ ∧ HasCompactSupport ψ ∧ S.Allowed ψ ∧ ∫ x, ψ x ^ 2 = 1

noncomputable def kinetic {N : ℕ} (mass : Fin N → ℝ) (ψ : (Fin N → Space) → ℝ)
    (x : Fin N → Space) : ℝ :=
  ∑ i, ∑ k, fderiv ℝ ψ x (Pi.single i (EuclideanSpace.single k 1)) ^ 2 / (2 * mass i)

noncomputable def Particles.energy {N : ℕ} (S : Particles N) (ψ : (Fin N → Space) → ℝ) : ℝ :=
  ∫ x, (kinetic S.mass ψ x + S.potential x * ψ x ^ 2)

noncomputable def Particles.groundEnergy {N : ℕ} (S : Particles N) : ℝ :=
  sInf (S.energy '' {ψ | S.IsState ψ})

/-- The Pauli principle for electrons, of which the first `up` have spin up and the rest spin down. -/
def Pauli {N : ℕ} (up : ℕ) (ψ : (Fin N → Space) → ℝ) : Prop :=
  ∀ i j : Fin N, i ≠ j → (i.val < up ↔ j.val < up) → ∀ x, ψ (x ∘ Equiv.swap i j) = -ψ x

/-- The Coulomb energy of electrons at `x`, among nuclei given as (charge, position). -/
noncomputable def coulomb {N : ℕ} (nuclei : List (ℝ × Space)) (x : Fin N → Space) : ℝ :=
  ∑ i, ((∑ j ∈ Finset.Iio i, 1 / ‖x i - x j‖) - (nuclei.map fun n => n.1 / ‖x i - n.2‖).sum)

/-- The Coulomb repulsion of the nuclei, with each pair counted once. -/
noncomputable def nuclearRepulsion : List (ℝ × Space) → ℝ
  | [] => 0
  | n :: rest => (rest.map fun m => n.1 * m.1 / ‖n.2 - m.2‖).sum + nuclearRepulsion rest

/-- `N` electrons, `up` of them with spin up, among fixed nuclei. -/
noncomputable def molecule (N up : ℕ) (nuclei : List (ℝ × Space)) : Particles N where
  mass _ := 1
  potential x := coulomb nuclei x + nuclearRepulsion nuclei
  Allowed := Pauli up

/-- The same particles, with a further condition on their wave function. -/
def Particles.restrict {N : ℕ} (S : Particles N) (P : ((Fin N → Space) → ℝ) → Prop) : Particles N :=
  { S with Allowed := fun ψ => S.Allowed ψ ∧ P ψ }

/-- The same particles, with `V` added to their potential energy. -/
def Particles.perturb {N : ℕ} (S : Particles N) (V : (Fin N → Space) → ℝ) : Particles N :=
  { S with potential := fun x => S.potential x + V x }

/-- The energy levels, by the min-max principle. They are counted from 0, with multiplicity. -/
noncomputable def Particles.level {N : ℕ} (S : Particles N) (k : ℕ) : ℝ :=
  sInf {E | ∃ ψ : Fin (k + 1) → (Fin N → Space) → ℝ, ∀ c : Fin (k + 1) → ℝ, ∑ a, c a ^ 2 = 1 →
    S.IsState (∑ a, c a • ψ a) ∧ S.energy (∑ a, c a • ψ a) ≤ E}

noncomputable def mean {N : ℕ} (f ψ : (Fin N → Space) → ℝ) : ℝ :=
  ∫ x, f x * ψ x ^ 2

/-- The value of `A` in the ground state, or its least value if there are several: the lower limit of
`A ψ` as the energy of `ψ` tends to the lowest. -/
noncomputable def Particles.groundValue {N : ℕ} (S : Particles N) (A : ((Fin N → Space) → ℝ) → ℝ) : ℝ :=
  sSup {a | ∃ ε > 0, ∀ ψ, S.IsState ψ → S.energy ψ ≤ S.groundEnergy + ε → a ≤ A ψ}

noncomputable def gradientEnergy (φ : Space → ℝ) : ℝ :=
  ∫ r, ∑ k, fderiv ℝ φ r (EuclideanSpace.single k 1) ^ 2 / 2

noncomputable def selfRepulsion (ρ : Space → ℝ) : ℝ :=
  (∫ r, ∫ r', ρ r * ρ r' / ‖r - r'‖) / 2

/-- The classical Coulomb energy of the nuclei and of electrons with the density `ρ`. -/
noncomputable def electrostatic (nuclei : List (ℝ × Space)) (ρ : Space → ℝ) : ℝ :=
  nuclearRepulsion nuclei + selfRepulsion ρ - ∫ r, (nuclei.map fun n => n.1 / ‖r - n.2‖).sum * ρ r

def AreOrbitals {n : ℕ} (φ : Fin n → Space → ℝ) : Prop :=
  (∀ i, ContDiff ℝ (⊤ : ℕ∞) (φ i) ∧ HasCompactSupport (φ i)) ∧
    ∀ i j, ∫ r, φ i r * φ j r = if i = j then 1 else 0

/-- The kinetic and exchange energy of the electrons of one spin. -/
noncomputable def oneSpin {n : ℕ} (φ : Fin n → Space → ℝ) : ℝ :=
  (∑ i, gradientEnergy (φ i)) - ∑ i, ∑ j, selfRepulsion (φ i * φ j)

/-- The energy of the Slater determinant with the spin-up orbitals `α` and the spin-down orbitals `β`. -/
noncomputable def hartreeFock {n m : ℕ} (nuclei : List (ℝ × Space)) (α : Fin n → Space → ℝ)
    (β : Fin m → Space → ℝ) : ℝ :=
  oneSpin α + oneSpin β + electrostatic nuclei fun r => (∑ i, α i r ^ 2) + ∑ i, β i r ^ 2

noncomputable def nuclei : List (ℝ × Space) :=
  [(9, !₂[-0.311, -1.01, 2.723]), (6, !₂[0.627, 0.891, 1.19]), (7, !₂[-0.579, 1.065, -1.183]),
   (9, !₂[0.292, -0.851, -2.826]), (1, !₂[0.301, 2.673, 2.194]), (1, !₂[2.647, 0.532, 0.936]),
   (1, !₂[-2.478, 0.745, -1.067])]

noncomputable def quantity : ℝ :=
  sInf {E | ∃ (α : Fin 17 → Space → ℝ) (β : Fin 17 → Space → ℝ),
    AreOrbitals α ∧ AreOrbitals β ∧ E = hartreeFock nuclei α β}

def Claim (bound : ℝ) : Prop :=
  bound ≤ quantity
```

## Numerical facts

These assertions were checked in ball arithmetic. The proof assumes them, as the proposition `Facts` about exact real numbers, with their definitions in the namespace `Numerics`. A body of `...` stands for an array in the certificate.

```python
# Left out here: 62 repetitive lines, which define qm_gauss_derivative, qm_gauss_coefficient, qm_boys_down, qm_hermite_coulomb, qm_expansion, qm_product, qm_overlap, qm_slopes, qm_triple.

def ZZ(a: Nat) -> Real:
    return real(9) if a == 0 else real(6) if a == 1 else real(7) if a == 2 else real(9) if a == 3 else real(1) if a == 4 else real(1) if a == 5 else real(1)
def XX(a: Nat, k: Nat) -> Real:
    return (real(-0.311) if k == 0 else real(-1.01) if k == 1 else real(2.723)) if a == 0 else (real(0.627) if k == 0 else real(0.891) if k == 1 else real(1.19)) if a == 1 else (real(-0.579) if k == 0 else real(1.065) if k == 1 else real(-1.183)) if a == 2 else (real(0.292) if k == 0 else real(-0.851) if k == 1 else real(-2.826)) if a == 3 else (real(0.301) if k == 0 else real(2.673) if k == 1 else real(2.194)) if a == 4 else (real(2.647) if k == 0 else real(0.532) if k == 1 else real(0.936)) if a == 5 else (real(-2.478) if k == 0 else real(0.745) if k == 1 else real(-1.067))
def EN() -> Real:
    return sum(sum(ZZ(a)*ZZ(b)/sqrt(sum((XX(a,k)-XX(b,k))**2 for k in range(3))) for b in range(a)) for a in range(7))
assert all(0<=ZZ(a) and ZZ(a)<=9 for a in range(7))

def rr(k: Nat) -> Real: ...
def th(a: Nat, k: Nat) -> Real: ...
def vv(a: Nat, k: Nat) -> Real: ...
def cc(a: Nat, l: Nat, k: Nat) -> Real: ...
def gg(a: Nat, l: Nat, s: Nat, k: Nat) -> Real: ...
def ms(a: Real, b: Real) -> Real:
    return (b**3-a**3)/3
def tau(a: Real, b: Real) -> Real:
    return ((b**4-a**4)/4-a**3*(b-a))/(3*ms(a,b))
def qc(a: Nat, l: Nat, k: Nat) -> Real:
    return vv(a,k)+th(a,k)*(real(l)*(real(l)+1))/2/rr(k+1)**2
def pc(a: Nat, l: Nat, k: Nat) -> Real:
    return th(a,k)*rr(k)**2/2-max(-qc(a,l,k),0)*ms(rr(k),rr(k+1))*(rr(k+1)-rr(k))
def al(a: Nat, l: Nat, k: Nat) -> Real:
    return (rr(k+1)-rr(k)-tau(rr(k),rr(k+1)))/pc(a,l,k)
def be(a: Nat, l: Nat, k: Nat) -> Real:
    return tau(rr(k),rr(k+1))/pc(a,l,k)
def dg(a: Nat, l: Nat, k: Nat) -> Real:
    return qc(a,l,k)*ms(rr(k),rr(k+1))+cc(a,l,k)+cc(a,l,k+1)
def cost(a: Nat) -> Real:
    return sum((2*real(l)+1)*sum(sum(gg(a,l,s,k)**2/ms(rr(k),rr(k+1)) for k in range(1400)) for s in range(5)) for l in range(5))
assert 0<rr(0) and rr(0)<=0.000001 and rr(1400)<4.3
assert all(rr(k)<rr(k+1) for k in range(1400))
assert all(0<=th(a,k) for a in range(7) for k in range(1400))
assert all(gg(a,5,s,k)==0 for a in range(7) for s in range(5) for k in range(1400))
assert all(cc(a,l,0)==0 and cc(a,l,1400)==0 and all(0<pc(a,l,k) and cc(a,l,k)**2*(al(a,l,k)+be(a,l,k-1))<=cc(a,l,k) for k in range(1400)) for a in range(7) for l in range(6))
def mat(a: Nat, l: Nat, i: Nat, j: Nat) -> Real:
    return (dg(a,l,i) if j==i else 0)-(2*cc(a,l,i) if j==i-1 else 0)+sum(gg(a,l,s,i)*gg(a,l,s,j) for s in range(5))
assert all(psd(1400,lambda i,j: mat(t//6,t%6,i,j)) for t in range(42))

def qq(a: Nat, g: Nat) -> Real: ...
def ww(j: Nat) -> Real: ...
def wv(g: Nat) -> Real: ...
def ee() -> Real: ...
def MM(a: Nat, m: Nat, j: Nat) -> Real: ...
def HH(a: Nat, m: Nat) -> Real: ...
def ch(x: Nat, y: Nat, z: Nat) -> Nat: ...
def isq(s: Nat) -> Nat: ...
def XI(a: Nat, k: Nat) -> Nat: ...
def sof(m: Real, r: Real) -> Real:
    return 2*m/sqrt(pi)*boys(0,m**2*r**2)
@table(7,32,1401)
def UU(a: Nat, j: Nat, k: Nat) -> Real:
    return sum(qq(a,g)*sof(1/sqrt(ww(j)+wv(g)),rr(k)) for g in range(10))
@table(32)
def sel(j: Nat) -> Real:
    return 1/sqrt(2*pi*ww(j))
def farv(a: Nat, j: Nat) -> Real:
    return min(0,UU(a,j,1400)-ZZ(a)/rr(1400))
def sd(x: Nat, y: Nat) -> Nat:
    return ((x-y)+(y-x))*((x-y)+(y-x))
def bn(a: Nat, x: Nat, y: Nat, z: Nat) -> Nat:
    return (sd(24*x+12,XI(a,0))+sd(24*y+12,XI(a,1))+sd(24*z+12,XI(a,2)))//25
assert all(0<ww(j) for j in range(32)) and all(0<wv(g) for g in range(10)) and all(0<=qq(a,g) for a in range(7) for g in range(10))
assert all(isq(s)<3600 and isq(s)*isq(s)<=s and s<(isq(s)+1)*(isq(s)+1) for s in range(12960000))
assert all(abs(real(XI(a,k))/1000-7.2-XX(a,k))<=0.00001 and 4301<=XI(a,k) and XI(a,k)<=10099 for a in range(7) for k in range(3))
assert all(0<=HH(a,m) and (real(m)/200+0.0260001<rr(1400) or all(MM(a,m,j)<=farv(a,j) for j in range(32))) and (rr(0)<real(m)/200-0.021 or all(MM(a,m,j)<=UU(a,j,0) for j in range(32))) and all(rr(k+1)<real(m)/200-0.021 or real(m)/200+0.0260001<rr(k) or (th(a,k)<=HH(a,m) and all(MM(a,m,j)<=UU(a,j,k+1)-ZZ(a)/rr(k)-vv(a,k) for j in range(32))) for k in range(1400)) for m in range(3600) for a in range(7))
assert ee()+sel(31)<=sum(farv(a,31) for a in range(7))
assert all(ch(x//3,y//3,z//3)<32 and sum(HH(a,isq(bn(a,x,y,z))) for a in range(7))<=0.9993 and ee()+sel(ch(x//3,y//3,z//3))<=sum(MM(a,isq(bn(a,x,y,z)),ch(x//3,y//3,z//3)) for a in range(7)) for x in range(600) for y in range(600) for z in range(600))
def JJ() -> Real:
    return sum(qq(a,g)*sof(1/sqrt(wv(g)+wv(h)),sqrt(sum((XX(a,k)-XX(b,k))**2 for k in range(3))) if a!=b else 0)*qq(b,h) for a in range(7) for g in range(10) for b in range(7) for h in range(10))/2

def nb() -> Nat: ...
NB = nb()
def ex(p: Nat) -> Real: ...
def ce(p: Nat, k: Nat) -> Real: ...
def co(i: Nat, p: Nat) -> Real: ...
def ov(p: Nat, q: Nat, k: Nat) -> Real:
    return qm_overlap(ex(p),ce(p,k),0,ex(q),ce(q,k),0)
def sl(p: Nat, q: Nat, k: Nat) -> Real:
    return qm_slopes(ex(p),ce(p,k),0,ex(q),ce(q,k),0)
def pr(p: Nat, q: Nat, k: Nat) -> Real:
    return qm_product(ex(p),ce(p,k),0,ex(q),ce(q,k),0,0)
@table(NB,NB)
def SS(p: Nat, q: Nat) -> Real:
    return ov(p,q,0)*ov(p,q,1)*ov(p,q,2)
@table(NB,NB)
def KK(p: Nat, q: Nat) -> Real:
    return pr(p,q,0)*pr(p,q,1)*pr(p,q,2)/(ex(p)+ex(q))
@table(NB,NB,3)
def PC(p: Nat, q: Nat, k: Nat) -> Real:
    return (ex(p)*ce(p,k)+ex(q)*ce(q,k))/(ex(p)+ex(q))
def att(p: Nat, q: Nat, a: Nat) -> Real:
    return 2*pi*KK(p,q)*boys(0,(ex(p)+ex(q))*sum((PC(p,q,k)-XX(a,k))**2 for k in range(3)))
def hc(p: Nat, q: Nat) -> Real:
    return (sl(p,q,0)*ov(p,q,1)*ov(p,q,2)+ov(p,q,0)*sl(p,q,1)*ov(p,q,2)+ov(p,q,0)*ov(p,q,1)*sl(p,q,2))/2-sum(ZZ(a)*att(p,q,a) for a in range(7))
def er0(a: Real, b: Real, d: Real) -> Real:
    return 2*pi**2*sqrt(pi/(a+b))*boys(0,a*b/(a+b)*d)
def eri(p: Nat, q: Nat, r: Nat, s: Nat) -> Real:
    return KK(p,q)*KK(r,s)*er0(ex(p)+ex(q),ex(r)+ex(s),sum((PC(p,q,k)-PC(r,s,k))**2 for k in range(3)))
@table(17,17)
def GW(i: Nat, j: Nat) -> Real:
    return sum(co(j,p)*sum(SS(p,q)*co(i,q) for q in range(NB)) for p in range(NB))-sum(GW(k,j)*GW(k,i)/GW(k,k) for k in range(i))
@table(17,NB)
def GU(i: Nat, p: Nat) -> Real:
    return (co(i,p)-sum(GW(k,i)/sqrt(GW(k,k))*GU(k,p) for k in range(i)))/sqrt(GW(i,i))
@table(NB,NB)
def DM(p: Nat, q: Nat) -> Real:
    return sum(GU(i,p)*GU(i,q) for i in range(17))
def tm(p: Nat, q: Nat, r: Nat, s: Nat) -> Real:
    return (4*DM(p,q)*DM(r,s)-DM(p,s)*DM(q,r)-DM(q,s)*DM(p,r))*eri(p,q,r,s)
def wt(p: Nat, q: Nat) -> Nat:
    return 2 if q<p else 1 if p==q else 0
def w4(p: Nat, q: Nat, r: Nat, s: Nat) -> Nat:
    return wt(p,q)*wt(r,s)*wt(p*p+q*q,r*r+s*s)
def EU() -> Real:
    return EN()+sum((DM(p,q)+DM(p,q))*hc(p,q) for p in range(NB) for q in range(NB))+sum((0 if w4(p,q,r,s)==0 else real(w4(p,q,r,s))*tm(p,q,r,s)) for p in range(NB) for q in range(NB) for r in range(NB) for s in range(NB))/2
assert all(0<ex(p) for p in range(NB))
assert all(0<GW(i,i) for i in range(17))

assert -345.983<=show(EN()-JJ()+34*ee()-2*sum(cost(a) for a in range(7)))
assert show(EU()) < -292.8016
```

The certificate's arrays, by value or by size: rr: 1401; th: 7 × 1400; vv: 7 × 1400; qq: 7 × 10; MM: 7 × 3600 × 32; HH: 7 × 3600; ch: 200 × 200 × 200; gg: 7 × 6 × 5 × 1400; cc: 7 × 6 × 1401; ww: 32; wv: 10; ee = -0.8091734061517759; isq: 12960000; XI: 7 × 3; ex: 134; ce: 134 × 3; co: 17 × 134; nb = 134.

The calls to `show` printed:

```text
[-345.9045020220843125852169 +/- 3.86e-23]
[-292.8016033733719603946964 +/- 3.77e-23]
```

## Proof

Comments that start with `-->` or `/->` are Lean's own output: what is new in the first goal and its hypotheses before the next tactic, apart from very long entries. In them, … is a subterm that hasn't changed since that goal or hypothesis was last shown.

```lean
-- Left out here: 1067 repetitive declarations (Config, unit, unitOf, …, Facts).
section
open QM Numerics Finset
noncomputable def ctr (a:ℕ) : Space := !₂[XX a 0,XX a 1,XX a 2]
lemma nuc : nuclei=nucleiOf 7 ZZ XX := rfl
noncomputable def vn (y:Space) : ℝ := -∑ a∈range 7, ZZ a*(1/‖y-ctr a‖)
@[fun_prop] lemma wvn : Weight vn := by unfold vn; /-> ⊢ Weight fun y => -∑ a ∈ range 7, ZZ a * (1 / ‖y - ctr a‖) -/ fun_prop
lemma vne (y:Space) : (nuclei.map fun n=>n.1/‖y-n.2‖).sum = -vn y := by
  rw [nuc,sum_nucleiOf]; /-> ⊢ ∑ a ∈ range 7, (ZZ a, !₂[XX a 0, XX a 1, XX a 2]).1 / ‖y - (ZZ a, !₂[XX a 0, XX a 1, XX a 2]).2‖ = -vn y -/ simp [vn,ctr,div_eq_mul_inv]
lemma ene : nuclearRepulsion nuclei=EN := by rw [nuc,nuclearRepulsion_nucleiOf]; /-> ⊢ ∑ a ∈ range 7, ∑ b ∈ range a, ZZ a * ZZ b / √(∑ k ∈ range 3, (XX a k - XX b k) ^ 2) = EN -/ rfl
end

-- Module A
section
open QM Numerics Finset
noncomputable section
open Filter Topology
def rep (f g:Space→ℝ) := ∫ x,∫ y,f x*g y/‖x-y‖
def HF (a b:ℕ→Space→ℝ) := EN+∑ i∈range 17,form₁ vn (a i) (a i)+∑ i∈range 17,form₁ vn (b i) (b i)+
 (∑ i∈range 17,∑ j∈range 17,(rep (a i*a i) (a j*a j)-rep (a i*a j) (a j*a i))+
 ∑ i∈range 17,∑ j∈range 17,(rep (b i*b i) (b j*b j)-rep (b i*b j) (b j*b i))+
 ∑ i∈range 17,∑ j∈range 17,rep (a i*a i) (b j*b j)+∑ i∈range 17,∑ j∈range 17,rep (b i*b i) (a j*a j))/2
lemma elm : Elements (form (molecule 34 17 nuclei)) EN (form₁ vn) rep := by
  have h:=elements_molecule 34 17 nuclei
  --> h : Elements (form (molecule 34 17 nuclei)) (nuclearRepulsion nuclei) (form₁ fun y => -(List.map (fun n => n.1 / ‖y - n.2‖) nuclei).sum) fun ρ σ => ∫ (y : Space) (z : Space), ρ y * σ z / ‖y - z‖
  simp only [vne,neg_neg,ene] at h
  --> h : Elements (form (molecule 34 17 nuclei)) EN (form₁ fun y => vn y) …
  exact h
lemma hfe {a b:ℕ→Space→ℝ} (ha:Orbitals 17 a) (hb:Orbitals 17 b) :
    hartreeFock nuclei (fun i:Fin 17=>a i) (fun i:Fin 17=>b i)=HF a b := by
  have A (i:Fin 17):=ha.trial i i.2
  --> A : ∀ (i : Fin 17), Trial (a ↑i)
  have B (i:Fin 17):=hb.trial i i.2
  --> B : ∀ (i : Fin 17), Trial (b ↑i)
  let d : Fin 17⊕Fin 17→Space→ℝ := Sum.elim (fun i x=>a i x^2) (fun i x=>b i x^2)
  have D i : Rapid (d i) := by
    rcases i with i|i
    --> i : Fin 17  ⊢ Rapid (d (Sum.inl i))
    exacts [(A i).rapid.pow 2,(B i).rapid.pow 2]
  have h:=repulsion_sum_sum univ univ (fun _=>1) (fun _=>1) (fun i _=>D i) (fun i _=>D i)
  --> h : ∫ (x : Space) (y : Space), ((∑ i, 1 * d i x) * ∑ j, 1 * d j y) / ‖x - y‖ = ∑ i, 1 * ∑ j, 1 * ∫ (x : Space) (y : Space), d i x * d j y / ‖x - y‖
  have k : ∫ x,vn x*∑ i,d i x=∑ i,∫ x,vn x*d i x := by
    simp only [mul_sum]; /-> ⊢ ∫ (x : Space), ∑ i, vn x * d i x = ∑ i, ∫ (x : Space), vn x * d i x -/ exact integral_finsetSum _ fun i _=>by have:=D i; generalize d i=z at this; /-> i : Fin 17 ⊕ Fin 17;  x✝ : i ∈ univ;  z : Space → ℝ;  this : Rapid z  ⊢ Integrable (fun x => vn x * z x) volume -/ fun_prop
  simp only [one_mul,Fintype.sum_sum_type,d,Sum.elim_inl,Sum.elim_inr,sum_add_distrib] at h k
  --> k : ∫ (x : Space), vn x * (∑ a₁, a (↑a₁) x ^ 2 + ∑ a₂, b (↑a₂) x ^ 2) = (∑ a₁, ∫ (x : Space), vn x * a (↑a₁) x ^ 2) + ∑ a₂, ∫ (x : Space), vn x * b (↑a₂) x ^ 2
  have e f (hf:Trial f) : form₁ vn f f=gradientEnergy f+∫ x,vn x*f x^2 := by
    rw [form₁_self wvn hf,←integral_div]; simp only [gradSq,sum_div]; /-> ⊢ (∫ (a : Space), ∑ i, pd (unit i) f a ^ 2 / 2) + ∫ (x : Space), vn x * f x ^ 2 = … -/ rfl
  have s (f g:Space→ℝ) : selfRepulsion (f*g)=rep (f*g) (g*f)/2 := by rw [mul_comm g f]; /-> ⊢ selfRepulsion (f * g) = rep (f * g) (f * g) / 2 -/ rfl
  simp only [hartreeFock,oneSpin,s,HF,electrostatic,vne,ene,neg_mul,integral_neg,k,sum_range,e _ (A _),e _ (B _)]
  rw [selfRepulsion,h]
  simp only [sum_add_distrib,sum_sub_distrib,←sum_div,rep,Pi.mul_apply,sq]
  ring
lemma cmul {F:ℕ→Space→ℝ} {f} (h:Converges F f) {c:ℕ→ℝ} {d} (t:Tendsto c atTop (𝓝 d)) :
    Converges (fun n x=>c n*F n x) fun x=>d*f x := by
  obtain ⟨B,hB⟩:=t.abs.bddAbove_range
  exact h.bounded_mul (fun _=>measurable_const) (B:=B) (fun n _=>hB ⟨n,rfl⟩) (.of_forall fun _ _=>t)
lemma amul {F:ℕ→Space→ℝ} {f} (h:Approximates F f) {c:ℕ→ℝ} {d} (t:Tendsto c atTop (𝓝 d)) :
    Approximates (fun n x=>c n*F n x) fun x=>d*f x :=
  ⟨fun n=>(h.test n).const_mul _,h.trial.const_mul _,cmul h.value t,fun v=>
    (cmul (h.slope v) t).congr (fun _ _=>pd_const_mul _) (.of_forall fun _=>pd_const_mul _)⟩
lemma trep {F G:ℕ→Space→ℝ} {f g} (h:Converges F f) (k:Converges G g) (hf:Rapid f) (hg:Rapid g) :
    Tendsto (fun n=>rep (F n) (G n)) atTop (𝓝 (rep f g)) := …  -- left out, as it's proved elsewhere
lemma gsa {a} (h:Orbitals 17 a) (m) (hm:m≤17) : ∃ F:ℕ→ℕ→Space→ℝ,(∀ i< m,Approximates (F i) (a i)) ∧
    ∀ᶠ n in atTop,∀ i< m,∀ j< m,∫ x,F i n x*F j n x=if i=j then 1 else 0 := by
  induction m with
  --> hm : 0 ≤ 17  ⊢ ∃ F, (∀ i < 0, Approximates (F i) (a i)) ∧ ∀ᶠ (n : ℕ) in atTop, ∀ i < 0, ∀ j < 0, …
  | zero => exact ⟨0,by simp,by simp⟩
  | succ m ih =>
    --> ih : m ≤ 17 → ∃ F, (∀ i < m, Approximates (F i) (a i)) ∧ ∀ᶠ (n : ℕ) in atTop, ∀ i < m, ∀ j < m, ∫ (x : Space), F i n x * F j n x = if i = j then 1 else 0
    --> hm : m + 1 ≤ 17
    --> ⊢ ∃ F, (∀ i < m + 1, Approximates (F i) (a i)) ∧ ∀ᶠ (n : ℕ) in atTop, ∀ i < m + 1, ∀ j < m + 1, …
    obtain ⟨F,A,O⟩:=ih (by omega)
    --> F : ℕ → ℕ → Space → ℝ;  A : ∀ i < m, Approximates (F i) (a i)
    --> O : ∀ᶠ (n : ℕ) in atTop, ∀ i < m, ∀ j < m, ∫ (x : Space), F i n x * F j n x = if i = j then 1 else 0
    obtain ⟨G,g⟩:=(h.trial m hm).exists_approximates
    --> G : ℕ → Space → ℝ;  g : Approximates G (a m)
    have S (k:ℕ) (hk:k ≤ m) : ∃ H,Approximates H (a m) ∧ ∀ᶠ n in atTop,∀ i<k,∫ x,F i n x*H n x=0 := by
      induction k with
      --> hk : 0 ≤ m
      --> ⊢ ∃ H, Approximates H (a m) ∧ ∀ᶠ (n : ℕ) in atTop, ∀ i < 0, ∫ (x : Space), F i n x * H n x = 0
      | zero => exact ⟨G,g,by simp⟩
      | succ k ih =>
        --> ih : k ≤ m → ∃ H, Approximates H (a m) ∧ ∀ᶠ (n : ℕ) in atTop, ∀ i < k, ∫ (x : Space), F i n x * H n x = 0
        --> hk : k + 1 ≤ m
        --> ⊢ ∃ H, Approximates H (a m) ∧ ∀ᶠ (n : ℕ) in atTop, ∀ i < k + 1, ∫ (x : Space), F i n x * H n x = 0
        obtain ⟨H,b,o⟩:=ih (by omega)
        --> H : ℕ → Space → ℝ;  b : Approximates H (a m)
        --> o : ∀ᶠ (n : ℕ) in atTop, ∀ i < k, ∫ (x : Space), F i n x * H n x = 0
        have t:=((A k hk).value.mul b.value).integral
        --> t : Tendsto (fun n => ∫ (x : Space), F k n x * H n x) atTop (𝓝 (∫ (x : Space), a k x * a m x))
        rw [h.overlap k (by omega) m hm,if_neg (by omega)] at t
        --> t : Tendsto (fun n => ∫ (x : Space), F k n x * H n x) atTop (𝓝 0)
        have c:=b.add (amul (A k hk) t.neg)
        --> c : Approximates (fun n x => H n x + (-∫ (x : Space), F k n x * H n x) * F k n x) fun x => a m x + -0 * a k x
        simp only [neg_zero,zero_mul,add_zero] at c
        --> c : Approximates (fun n x => H n x + (-∫ (x : Space), F k n x * H n x) * F k n x) fun x => a m x
        refine ⟨_,c,?_⟩
        --> ⊢ ∀ᶠ (n : ℕ) in atTop, ∀ i < k + 1, ∫ (x : Space), F i n x * (H n x + (-∫ (x : Space), F k n x * H n x) * F k n x) = 0
        filter_upwards [O,o] with n O o i hi
        --> n : ℕ;  O : ∀ i < m, ∀ j < m, ∫ (x : Space), F i n x * F j n x = if i = j then 1 else 0
        --> o : ∀ i < k, ∫ (x : Space), F i n x * H n x = 0;  i : ℕ;  hi : i < k + 1
        have t1:=((A i (by omega)).test n).trial
        --> t1 : Trial (F i n)
        have t2:=((A k hk).test n).trial
        --> t2 : Trial (F k n)
        have t3:=(b.test n).trial
        --> t3 : Trial (H n)
        simp only [mul_add,mul_left_comm (F i n _)]
        --> ⊢ ∫ (x : Space), F i n x * H n x + (-∫ (x : Space), F k n x * H n x) * (F i n x * F k n x) = 0
        rw [integral_add (by fun_prop) (by fun_prop),integral_const_mul,O i (by omega) k hk]
        --> ⊢ ((∫ (a : Space), F i n a * H n a) + (-∫ (x : Space), F k n x * H n x) * if i = k then 1 else 0) = 0
        split_ifs with e
        --> e : i = k  ⊢ (∫ (a : Space), F i n a * H n a) + (-∫ (x : Space), F k n x * H n x) * 1 = 0
        · simp [e]
        --> e : ¬i = k  ⊢ (∫ (a : Space), F i n a * H n a) + (-∫ (x : Space), F k n x * H n x) * 0 = 0
        · simp [o i (by omega)]
    obtain ⟨H,b,o⟩:=S m le_rfl
    --> H : ℕ → Space → ℝ;  b : Approximates H (a m)
    --> o : ∀ᶠ (n : ℕ) in atTop, ∀ i < m, ∫ (x : Space), F i n x * H n x = 0
    have t:=(b.value.mul b.value).integral
    --> t : Tendsto (fun n => ∫ (x : Space), H n x * H n x) atTop (𝓝 (∫ (x : Space), a m x * a m x))
    rw [h.overlap m hm m hm,if_pos rfl] at t
    --> t : Tendsto (fun n => ∫ (x : Space), H n x * H n x) atTop (𝓝 1)
    have c:=amul b (t.sqrt.inv₀ (by simp))
    --> c : Approximates (fun n x => (√(∫ (x : Space), H n x * H n x))⁻¹ * H n x) fun x => (√1)⁻¹ * a m x
    refine ⟨fun i=>if i=m then fun n x=>(√(∫ y,H n y*H n y))⁻¹*H n x else F i,fun i hi=>?_,?_⟩
    --> i : ℕ;  hi : i < m + 1
    --> ⊢ Approximates ((fun i => if i = m then fun n x => (√(∫ (y : Space), H n y * H n y))⁻¹ * H n x else F i) i) (a i)
    · by_cases e:i=m
      --> e : i = m
      · simpa [e] using c
      --> e : ¬i = m
      · simpa [e] using A i (by omega)
    --> ⊢ ∀ᶠ (n : ℕ) in atTop, ∀ i < m + 1, ∀ j < m + 1, ∫ (x : Space), (fun i => if i = m then fun n x => (√(∫ (y : Space), H n y * H n y))⁻¹ * H n x else F i) i n x * (fun i => if i = m then fun n x => (√(∫ (y : Space), H n y * H n y))⁻¹ * H n x else F i) j n x = if i = j then 1 else 0
    filter_upwards [O,o,t.eventually (lt_mem_nhds one_pos)] with n O o p i hi j hj
    --> n : ℕ;  O : ∀ i < m, ∀ j < m, ∫ (x : Space), F i n x * F j n x = if i = j then 1 else 0
    --> o : ∀ i < m, ∫ (x : Space), F i n x * H n x = 0;  p : 0 < ∫ (x : Space), H n x * H n x;  i : ℕ
    --> hi : i < m + 1;  j : ℕ;  hj : j < m + 1
    --> ⊢ ∫ (x : Space), (if i = m then … else F i) n x * (if j = m then … else F j) n x = if i = j then 1 else 0
    by_cases e:i=m <;> by_cases f:j=m
    --> e : i = m;  f : j = m
    · simp only [e,f,if_true,mul_mul_mul_comm _ (H n _) _ (H n _),integral_const_mul]
      --> ⊢ (√(∫ (y : Space), H n y * H n y))⁻¹ * (√(∫ (y : Space), H n y * H n y))⁻¹ * ∫ (a : Space), H n a * H n a = 1
      rw [←mul_inv,Real.mul_self_sqrt p.le,inv_mul_cancel₀ p.ne']
    --> e : i = m;  f : ¬j = m
    · simp only [e,f,Ne.symm f,if_true,if_false,mul_assoc,integral_const_mul,mul_comm (H n _) (F j n _),o j (by omega),mul_zero]
    --> e : ¬i = m;  f : j = m
    · simp only [e,f,if_true,if_false,mul_left_comm (F i n _),integral_const_mul,o i (by omega),mul_zero]
    --> e : ¬i = m;  f : ¬j = m
    · simpa only [e,f,if_false] using O i (by omega) j (by omega)
lemma upp {a E} (h:Orbitals 17 a) (e:HF a a<E) : ∃ b:Fin 17→Space→ℝ,AreOrbitals b ∧ hartreeFock nuclei b b<E := by
  obtain ⟨F,A,O⟩:=gsa h 17 le_rfl
  --> F : ℕ → ℕ → Space → ℝ;  A : ∀ i < 17, Approximates (F i) (a i)
  --> O : ∀ᶠ (n : ℕ) in atTop, ∀ i < 17, ∀ j < 17, ∫ (x : Space), F i n x * F j n x = if i = j then 1 else 0
  have B i (hi:i∈range 17):=A i (mem_range.1 hi)
  --> B : ∀ i ∈ range 17, Approximates (F i) (a i)
  have r {i j k l} hi hj hk hl := trep ((B i hi).value.mul (B j hj).value) ((B k hk).value.mul (B l hl).value) ((B i hi).trial.rapid.mul_slow (B j hj).trial.slow) ((B k hk).trial.rapid.mul_slow (B l hl).trial.slow)
  --> r : ∀ {i j k l : ℕ}, i ∈ range 17 → j ∈ range 17 → k ∈ range 17 → l ∈ range 17 → Tendsto (fun n => rep (fun x => F i n x * F j n x) fun x => F k n x * F l n x) atTop (𝓝 (rep (fun x => a i x * a j x) fun x => a k x * a l x))
  have x:=tendsto_finsetSum _ fun i hi=>(B i hi).tendsto_form₁ (B i hi) wvn
  --> x : Tendsto (fun b => ∑ c ∈ range 17, form₁ vn (F c b) (F c b)) atTop (𝓝 (∑ c ∈ range 17, form₁ vn (a c) (a c)))
  have y:=tendsto_finsetSum (range 17) fun _ i=>tendsto_finsetSum (range 17) fun _ j=>(r i i j j).sub (r i j j i)
  --> y : Tendsto (fun b => ∑ c ∈ range 17, ∑ c_1 ∈ range 17, ((rep (fun x => F c b x * F c b x) fun x => F c_1 b x * F c_1 b x) - rep (fun x => F c b x * F c_1 b x) fun x => F c_1 b x * F c b x)) atTop (𝓝 (∑ c ∈ range 17, ∑ c_1 ∈ range 17, ((rep (fun x => a c x * a c x) fun x => a c_1 x * a c_1 x) - rep (fun x => a c x * a c_1 x) fun x => a c_1 x * a c x)))
  have z:=tendsto_finsetSum (range 17) fun _ i=>tendsto_finsetSum (range 17) fun _ j=>r i i j j
  --> z : Tendsto (fun b => ∑ c ∈ range 17, ∑ c_1 ∈ range 17, rep (fun x => F c b x * F c b x) fun x => F c_1 b x * F c_1 b x) atTop (𝓝 (∑ c ∈ range 17, ∑ c_1 ∈ range 17, rep (fun x => a c x * a c x) fun x => a c_1 x * a c_1 x))
  have t : Tendsto (fun n=>HF (F · n) (F · n)) atTop (𝓝 (HF a a)) := ((x.const_add EN).add x).add ((((y.add y).add z).add z).div_const 2)
  obtain ⟨n,o,l⟩:=(O.and (t.eventually (gt_mem_nhds e))).exists
  --> n : ℕ;  o : ∀ i < 17, ∀ j < 17, ∫ (x : Space), F i n x * F j n x = if i = j then 1 else 0
  --> l : (HF (fun x => F x n) fun x => F x n) < E
  have q:Orbitals 17 (F · n):=⟨fun i hi=>((A i hi).test n).trial,o⟩
  exact ⟨fun i=>F i n,⟨fun i=>⟨((A i i.2).test n).1,((A i i.2).test n).2⟩,fun i j=>by simpa [Fin.ext_iff] using o i i.2 j j.2⟩,(hfe q q).trans_lt l⟩
end
end

-- Module R
def R.Facts : Prop :=
  (((0 : ℝ) < (Numerics.«rr» (0 : ℕ))) ∧ (((Numerics.«rr» (0 : ℕ)) ≤ (0.000001 : ℝ)) ∧ ((Numerics.«rr» (1400 : ℕ)) < (4.3 : ℝ)))) ∧
  (∀ «k» : ℕ, «k» < (1400 : ℕ) → ((Numerics.«rr» «k») < (Numerics.«rr» («k» + (1 : ℕ))))) ∧
  (∀ «a» : ℕ, «a» < (7 : ℕ) → (∀ «k» : ℕ, «k» < (1400 … (the rest restates the numerics in Lean)
section
open QM Numerics Finset
noncomputable section
macro "cii" : tactic => `(tactic| (apply Continuous.intervalIntegrable; fun_prop))
macro "isplit" h:ident : tactic => `(tactic| simp (disch:=cii) only [intervalIntegral.integral_add,intervalIntegral.integral_sub,intervalIntegral.integral_const_mul,intervalIntegral.integral_div,intervalIntegral.integral_const,smul_eq_mul] at $h:ident)
lemma msp {a b:ℝ} (h:0<a) (k:a<b) : 0< ms a b := by
  have : a^3<b^3 := by gcongr
  unfold ms; linarith
lemma msi (a b:ℝ) : ∫ r in a..b,r^2=ms a b := by norm_num [ms]
lemma cell {a b t v L q p u:ℝ} {f:ℝ→ℝ} (hf:Test f) (ha:0<a) (ab:a<b) (ht:0≤t) (hL:0≤L)
    (hq:q=v+t*L/2/b^2) (hp:p=t*a^2/2-max (-q) 0* ms a b*(b-a)) (pp:0<p) (hu:u=(∫ r in a..b,r^2*f r)/ms a b) (A B:ℝ) :
    q* ms a b*u^2+2*(B*f b-A*f a-(B-A)*u)-(b-a-tau a b)/p*A^2-tau a b/p*B^2 ≤ ∫ r in a..b,t*((r^2*deriv f r^2+L*f r^2)/2)+r^2*v*f r^2 := by
  have c:=hf.1.continuous
  --> c : Continuous f
  have c':Continuous (deriv f):=hf.1.continuous_deriv (by simp)
  have df:=hf.differentiable
  --> df : Differentiable ℝ f
  have m:=msp ha ab
  --> m : 0 < ms a b
  have hb:=ha.trans ab
  --> hb : 0 < b
  have ba:=sub_pos.2 ab
  --> ba : 0 < b - a
  have U : ∫ r in a..b,r^2*f r=u* ms a b := by rw [hu]; /-> ⊢ ∫ (r : ℝ) in a..b, r ^ 2 * f r = (∫ (r : ℝ) in a..b, r ^ 2 * f r) / ms a b * ms a b -/ field_simp
  obtain ⟨D,hD⟩ : ∃ D,∫ r in a..b,deriv f r^2=D := ⟨_,rfl⟩
  obtain ⟨N,hN⟩ : ∃ D,∫ r in a..b,r^2*f r^2=D := ⟨_,rfl⟩
  have mono (F G:ℝ→ℝ) (h:∀ r∈Set.Icc a b,F r≤G r) (x:Continuous F) (y:Continuous G) := intervalIntegral.integral_mono_on (μ:=volume) ab.le (x.intervalIntegrable _ _) (y.intervalIntegrable _ _) h
  --> mono : ∀ (F G : ℝ → ℝ), (∀ r ∈ Set.Icc a b, F r ≤ G r) → Continuous F → Continuous G → ∫ (u : ℝ) in a..b, F u ≤ ∫ (u : ℝ) in a..b, G u
  have osc r (hr:r∈Set.Icc a b) : (f r-f a)^2≤(b-a)*D := by
    obtain ⟨s,hs⟩ : ∃ s,f r-f a=s*(b-a) := ⟨(f r-f a)/(b-a),by field_simp⟩
    have h : ∫ x in a..r,(2*s*deriv f x-s^2) ≤ ∫ x in a..r,deriv f x^2 := intervalIntegral.integral_mono_on hr.1 (by cii) (by cii) fun x _=>by nlinarith only [sq_nonneg (s-deriv f x)]
    have k : ∫ x in a..r,deriv f x^2 ≤ ∫ x in a..b,deriv f x^2 := intervalIntegral.integral_mono_interval le_rfl hr.1 hr.2 (.of_forall fun _=>sq_nonneg _) (by cii)
    isplit h
    --> h : (2 * s * ∫ (x : ℝ) in a..r, deriv f x) - (r - a) * s ^ 2 ≤ ∫ (x : ℝ) in a..r, deriv f x ^ 2
    rw [intervalIntegral.integral_deriv_eq_sub (fun x _=>df x) (by cii),hs] at h
    --> h : 2 * s * (s * (b - a)) - (r - a) * s ^ 2 ≤ ∫ (x : ℝ) in a..r, deriv f x ^ 2
    have : s^2*(b-a)≤D := by nlinarith only [h,k,hD,hr.2,sq_nonneg s]
    rw [hs]; /-> ⊢ (s * (b - a)) ^ 2 ≤ (b - a) * D -/ nlinarith only [this,ba]
  have h1:=mono (fun r=>2*u*(r^2*f r)-u^2*r^2) (fun r=>r^2*f r^2) (fun r _=>by nlinarith only [sq_nonneg (r*(f r-u))]) (by fun_prop) (by fun_prop)
  --> h1 : ∫ (u_1 : ℝ) in a..b, 2 * u * (u_1 ^ 2 * f u_1) - u ^ 2 * u_1 ^ 2 ≤ ∫ (u : ℝ) in a..b, u ^ 2 * f u ^ 2
  have h2:=mono (fun r=>r^2*f r^2) (fun r=>2*f a*(r^2*f r)+((b-a)*D-f a^2)*r^2) (fun r h=>by nlinarith only [mul_le_mul_of_nonneg_left (osc r h) (sq_nonneg r)]) (by fun_prop) (by fun_prop)
  --> h2 : ∫ (u : ℝ) in a..b, u ^ 2 * f u ^ 2 ≤ ∫ (u : ℝ) in a..b, 2 * f a * (u ^ 2 * f u) + ((b - a) * D - f a ^ 2) * u ^ 2
  have h3:=mono (fun r=>t*a^2/2*deriv f r^2+q*(r^2*f r^2)) (fun r=>t*((r^2*deriv f r^2+L*f r^2)/2)+r^2*v*f r^2) (fun r ⟨x,y⟩=>by
    --> r : ℝ;  x✝ : r ∈ Set.Icc a b;  x : a ≤ r;  y : r ≤ b
    --> ⊢ t * a ^ 2 / 2 * deriv f r ^ 2 + q * (r ^ 2 * f r ^ 2) ≤ …
    have i : t*a^2/2*deriv f r^2≤t*r^2/2*deriv f r^2 := by gcongr
    have j : r^2/b^2≤1 := by rw [div_le_one (by positivity)]; /-> ⊢ r ^ 2 ≤ b ^ 2 -/ nlinarith only [x,y,ha]
    have k:=mul_le_mul_of_nonneg_left j (by positivity:0≤t*L/2*f r^2)
    --> k : t * L / 2 * f r ^ 2 * (r ^ 2 / b ^ 2) ≤ t * L / 2 * f r ^ 2 * 1
    rw [hq]; linear_combination i+k) (by fun_prop) (by fun_prop)
  --> h3 : ∫ (u : ℝ) in a..b, t * a ^ 2 / 2 * deriv f u ^ 2 + q * (u ^ 2 * f u ^ 2) ≤ ∫ (u : ℝ) in a..b, t * ((u ^ 2 * deriv f u ^ 2 + L * f u ^ 2) / 2) + u ^ 2 * v * f u ^ 2
  refine le_trans ?_ h3
  --> ⊢ … ≤ ∫ (u : ℝ) in a..b, t * a ^ 2 / 2 * deriv f u ^ 2 + q * (u ^ 2 * f u ^ 2)
  rw [intervalIntegral.integral_add (by cii) (by cii),intervalIntegral.integral_const_mul,intervalIntegral.integral_const_mul,hD,hN]
  --> ⊢ … ≤ t * a ^ 2 / 2 * D + q * N
  let z (r:ℝ):=(r^3-a^3)/(3* ms a b)
  have cz:Continuous z:=by fun_prop
  have za:z a=0:=by simp [z]
  have zb:z b=1:=by apply (div_eq_one_iff_eq (by positivity)).2; unfold ms; /-> ⊢ b ^ 3 - a ^ 3 = 3 * ((b ^ 3 - a ^ 3) / 3) -/ ring
  have zi:∫ r in a..b,z r=tau a b:=by
    simp only [z,intervalIntegral.integral_div,tau]; rw [intervalIntegral.integral_sub (by cii) (by cii),integral_pow,intervalIntegral.integral_const]; norm_num; /-> ⊢ ((b ^ 4 - a ^ 4) / 4 - (b - a) * a ^ 3) / (3 * ms a b) = ((b ^ 4 - a ^ 4) / 4 - a ^ 3 * (b - a)) / (3 * ms a b) -/ ring
  have zd r:HasDerivAt z (r^2/ms a b) r:=(((hasDerivAt_pow 3 r).sub_const (a^3)).div_const (3* ms a b)).congr_deriv (by norm_num; /-> r : ℝ  ⊢ 3 * r ^ 2 / (3 * ms a b) = r ^ 2 / ms a b -/ field_simp)
  have zr r (h:r∈Set.Icc a b):0≤z r∧z r≤1:=by
    obtain ⟨x,y⟩:=h
    --> x : a ≤ r;  y : r ≤ b
    have:=ha.trans_le x
    --> this : 0 < r
    rw [←za,←zb]; dsimp only [z]; /-> ⊢ (a ^ 3 - a ^ 3) / (3 * ms a b) ≤ (r ^ 3 - a ^ 3) / (3 * ms a b) ∧ (r ^ 3 - a ^ 3) / (3 * ms a b) ≤ (b ^ 3 - a ^ 3) / (3 * ms a b) -/ constructor <;> gcongr
  clear_value z
  have F:=intervalIntegral.integral_eq_sub_of_hasDerivAt (a:=a) (b:=b) (f:=fun r=>(A+(B-A)*z r)*f r) (f':=fun r=>(B-A)/ms a b*(r^2*f r)+(A+(B-A)*z r)*deriv f r) (fun r _=>((((zd r).const_mul (B-A)).const_add A).mul (df r).hasDerivAt).congr_deriv (by ring)) (by cii)
  --> F : ∫ (y : ℝ) in a..b, (B - A) / ms a b * (y ^ 2 * f y) + (A + (B - A) * z y) * deriv f y = (A + (B - A) * z b) * f b - (A + (B - A) * z a) * f a
  have h4:=mono (fun r=>2*p*((A+(B-A)*z r)*deriv f r)) (fun r=>p^2*deriv f r^2+A^2+(B^2-A^2)*z r) (fun r h=>by nlinarith only [sq_nonneg (p*deriv f r-(A+(B-A)*z r)),mul_nonneg (mul_nonneg (zr r h).1 (sub_nonneg.2 (zr r h).2)) (sq_nonneg (B-A))]) (by fun_prop) (by fun_prop)
  --> h4 : ∫ (u : ℝ) in a..b, 2 * p * ((A + (B - A) * z u) * deriv f u) ≤ ∫ (u : ℝ) in a..b, p ^ 2 * deriv f u ^ 2 + A ^ 2 + (B ^ 2 - A ^ 2) * z u
  isplit h1; isplit h2; isplit h4; isplit F
  --> h1 : (2 * u * ∫ (x : ℝ) in a..b, x ^ 2 * f x) - u ^ 2 * ∫ (x : ℝ) in a..b, x ^ 2 ≤ ∫ (u : ℝ) in a..b, u ^ 2 * f u ^ 2
  --> h2 : ∫ (u : ℝ) in a..b, u ^ 2 * f u ^ 2 ≤ (2 * f a * ∫ (x : ℝ) in a..b, x ^ 2 * f x) + ((b - a) * D - f a ^ 2) * ∫ (x : ℝ) in a..b, x ^ 2
  --> h4 : 2 * p * ∫ (x : ℝ) in a..b, (A + (B - A) * z x) * deriv f x ≤ (p ^ 2 * ∫ (x : ℝ) in a..b, deriv f x ^ 2) + (b - a) * A ^ 2 + (B ^ 2 - A ^ 2) * ∫ (x : ℝ) in a..b, z x
  --> F : ((B - A) / ms a b * ∫ (x : ℝ) in a..b, x ^ 2 * f x) + ∫ (x : ℝ) in a..b, (A + (B - A) * z x) * deriv f x = …
  simp only [U,hN,hD,msi,zi,za,zb] at h1 h2 h4 F
  --> h1 : 2 * u * (u * ms a b) - u ^ 2 * ms a b ≤ N
  --> h2 : N ≤ 2 * f a * (u * ms a b) + ((b - a) * D - f a ^ 2) * ms a b
  --> h4 : … ≤ p ^ 2 * D + (b - a) * A ^ 2 + (B ^ 2 - A ^ 2) * tau a b
  --> F : (B - A) / ms a b * (u * ms a b) + … = (A + (B - A) * 1) * f b - (A + (B - A) * 0) * f a
  rw [show (B-A)/ms a b*(u* ms a b)= (B-A)*u by field_simp] at F
  --> F : (B - A) * u + … = …
  have k : 2*(B*f b-A*f a-(B-A)*u)-p*D≤((b-a-tau a b)*A^2+tau a b*B^2)/p := by
    rw [le_div_iff₀ pp]; /-> ⊢ (2 * (B * f b - A * f a - (B - A) * u) - p * D) * p ≤ (b - a - tau a b) * A ^ 2 + tau a b * B ^ 2 -/ linear_combination h4-2*p*F
  have x : 0≤N-ms a b*u^2 := by linarith only [h1]
  have y : N-ms a b*u^2≤ ms a b*(b-a)*D := by nlinarith only [h2,mul_nonneg m.le (sq_nonneg (u-f a))]
  linear_combination k+mul_le_mul_of_nonneg_left y (le_max_right (-q) 0)+mul_le_mul_of_nonneg_left (le_max_left (-q) 0) x+D*hp
def st (c:ℕ→ℝ) (r:ℝ) := ∑ k∈range 1400,if r∈Set.Ioc (rr k) (rr (k+1)) then c k else 0
@[fun_prop] lemma stm (c) : Measurable (st c) := Finset.measurable_sum _ fun _ _=>Measurable.ite measurableSet_Ioc measurable_const measurable_const
lemma stb (c) : ∃ C,∀ r,|st c r|≤C := ⟨∑ k∈range 1400,|c k|,fun r=>(abs_sum_le_sum_abs _ _).trans (sum_le_sum fun k _=>by split_ifs <;> simp)⟩
lemma loc (r:ℝ) (n) : r≤rr 0 ∨ rr n<r ∨ ∃ k<n,r∈Set.Ioc (rr k) (rr (k+1)) := by
  induction n with
  --> ⊢ r ≤ rr 0 ∨ rr 0 < r ∨ ∃ k < 0, r ∈ Set.Ioc (rr k) (rr (k + 1))
  | zero => have:=le_or_gt r (rr 0); /-> this : r ≤ rr 0 ∨ rr 0 < r -/ tauto
  | succ n ih =>
    --> ih : r ≤ rr 0 ∨ rr n < r ∨ ∃ k < n, r ∈ Set.Ioc (rr k) (rr (k + 1))
    --> ⊢ r ≤ rr 0 ∨ rr (n + 1) < r ∨ ∃ k < n + 1, r ∈ Set.Ioc (rr k) (rr (k + 1))
    rcases ih with h|h|⟨k,a,b⟩
    --> h : r ≤ rr 0
    · exact .inl h
    --> h : rr n < r
    · exact .inr ((lt_or_ge _ r).imp id fun g=>⟨n,by omega,h,g⟩)
    --> k : ℕ;  a : k < n;  b : r ∈ Set.Ioc (rr k) (rr (k + 1))
    · exact .inr (.inr ⟨k,by omega,b⟩)
@[fun_prop] lemma sts (c) (p:Space) : Slow fun x:Space=>st c ‖x-p‖ := by
  obtain ⟨C,h⟩:=stb c
  --> C : ℝ;  h : ∀ (r : ℝ), |st c r| ≤ C
  exact ⟨by fun_prop,C,0,fun x=>by simpa using h _⟩
def gs (a l s:ℕ) := st fun k=>gg a l s k/ms (rr k) (rr (k+1))
section
variable (H:R.Facts)
include H
lemma rmo {i j} (h:i≤j) (k:j≤1400) : rr i≤rr j := …  -- left out, as it's much like another proof
lemma rpo {i} (h:i≤1400) : 0<rr i := H.1.1.trans_le (rmo H (by omega) h)
lemma sti {k r} (hk:k<1400) (h:r∈Set.Ioc (rr k) (rr (k+1))) (c) : st c r=c k := by
  rw [st,sum_eq_single_of_mem k (mem_range.2 hk),if_pos h]
  --> ⊢ ∀ b ∈ range 1400, b ≠ k → (if r ∈ Set.Ioc (rr b) (rr (b + 1)) then c b else 0) = 0
  refine fun j hj n=>if_neg fun g=>?_
  --> j : ℕ;  hj : j ∈ range 1400;  n : j ≠ k;  g : r ∈ Set.Ioc (rr j) (rr (j + 1))  ⊢ False
  rcases n.lt_or_gt with n|n
  --> n : j < k
  · linarith [rmo H (i:=j+1) n hk.le,h.1,g.2]
  --> n : k < j
  · linarith [rmo H (i:=k+1) n (mem_range.1 hj).le,h.2,g.1]
lemma sto {r} (h:r≤rr 0∨rr 1400<r) (c) : st c r=0 := by
  refine sum_eq_zero fun k hk=>if_neg fun g=>?_
  --> k : ℕ;  hk : k ∈ range 1400;  g : r ∈ Set.Ioc (rr k) (rr (k + 1))  ⊢ False
  have hk:=mem_range.1 hk
  --> hk : k < 1400
  rcases h with h|h <;> linarith [g.1,g.2,rmo H k.zero_le hk.le,rmo H (i:=k+1) hk le_rfl]
lemma stI (c d) (F:ℝ→ℝ→ℝ→ℝ) (z:∀ r,F 0 0 r=0) (C:∀ s t,Continuous (F s t)) :
    ∫ r in Set.Ioi 0,F (st c r) (st d r) r=∑ k∈range 1400,∫ r in rr k..rr (k+1),F (c k) (d k) r := by
  have e r : F (st c r) (st d r) r=∑ k∈range 1400,(Set.Ioc (rr k) (rr (k+1))).indicator (F (c k) (d k)) r := by
    trans st (fun k=>F (c k) (d k) r) r
    --> ⊢ F (st c r) (st d r) r = st (fun k => F (c k) (d k) r) r
    · rcases or_assoc.2 (loc r 1400) with h|⟨k,a,b⟩
      --> h : r ≤ rr 0 ∨ rr 1400 < r
      · simp only [sto H h,z]
      --> k : ℕ;  a : k < 1400;  b : r ∈ Set.Ioc (rr k) (rr (k + 1))
      · simp only [sti H a b]
    --> ⊢ st (fun k => F (c k) (d k) r) r = ∑ k ∈ range 1400, (Set.Ioc (rr k) (rr (k + 1))).indicator (F (c k) (d k)) r
    · simp only [st,Set.indicator_apply]
  simp only [e]
  --> ⊢ ∫ (r : ℝ) in Set.Ioi 0, ∑ k ∈ range 1400, (Set.Ioc (rr k) (rr (k + 1))).indicator (F (c k) (d k)) r = …
  rw [integral_finsetSum _ fun k _=>((C _ _).integrableOn_Ioc.integrable_indicator measurableSet_Ioc)]
  --> ⊢ ∑ i ∈ range 1400, ∫ (a : ℝ) in Set.Ioi 0, (Set.Ioc (rr i) (rr (i + 1))).indicator (F (c i) (d i)) a ∂volume = …
  refine sum_congr rfl fun k hk=>?_
  --> k : ℕ;  hk : k ∈ range 1400
  --> ⊢ ∫ (a : ℝ) in Set.Ioi 0, (Set.Ioc (rr k) (rr (k + 1))).indicator (F (c k) (d k)) a ∂volume = …
  have hk:=mem_range.1 hk
  --> hk : k < 1400
  rw [setIntegral_indicator measurableSet_Ioc,intervalIntegral.integral_of_le (H.2.1 k hk).le,Set.inter_eq_right.2]
  --> ⊢ Set.Ioc (rr k) (rr (k + 1)) ⊆ Set.Ioi 0
  exact fun r h=>(rpo H hk.le).trans h.1
lemma radl {a l f} (ha:a<7) (hl:l<6) (hf:Test f) : 0≤radialEnergy (st (th a)) (st (vv a)) l f+∑ s∈range 5,(∫ r in Set.Ioi 0,r^2*(gs a l s r*f r))^2 := by
  have c:=hf.1.continuous
  --> c : Continuous f
  have c':Continuous (deriv f):=hf.1.continuous_deriv (by simp)
  have ⟨_,R,T,_,C,P,_⟩:=H
  --> left✝¹ : 0 < rr 0 ∧ rr 0 ≤ 1e-6 ∧ rr 1400 < 4.3;  R : ∀ k < 1400, rr k < rr (k + 1)
  --> T : ∀ a < 7, ∀ k < 1400, 0 ≤ th a k;  left✝ : ∀ a < 7, ∀ s < 5, ∀ k < 1400, gg a 5 s k = 0
  --> C : ∀ a < 7, ∀ l < 6, cc a l 0 = 0 ∧ cc a l 1400 = 0 ∧ ∀ k < 1400, 0 < pc a l k ∧ cc a l k ^ 2 * (al a l k + be a l (k - 1)) ≤ cc a l k
  --> P : ∀ t < 42, psd 1400 fun i j => mat (t / 6) (t % 6) i j;  right✝ : True
  obtain ⟨c0,cn,C⟩:=C a ha l hl
  --> c0 : cc a l 0 = 0;  cn : cc a l 1400 = 0
  --> C : ∀ k < 1400, 0 < pc a l k ∧ cc a l k ^ 2 * (al a l k + be a l (k - 1)) ≤ cc a l k
  obtain ⟨u,hu⟩ : ∃ u:ℕ→ℝ,∀ k,u k=(∫ r in rr k..rr (k+1),r^2*f r)/ms (rr k) (rr (k+1)) := ⟨_,fun _=>rfl⟩
  have g s : ∫ r in Set.Ioi 0,r^2*(gs a l s r*f r)=∑ k∈range 1400,gg a l s k*u k := by
    refine (stI H _ 0 (fun s _ r=>r^2*(s*f r)) (by simp) (by intros; fun_prop)).trans (sum_congr rfl fun k _=>?_)
    --> k : ℕ;  x✝ : k ∈ range 1400
    --> ⊢ ∫ (r : ℝ) in rr k..rr (k + 1), r ^ 2 * (gg a l s k / ms (rr k) (rr (k + 1)) * f r) = gg a l s k * u k
    simp only [mul_left_comm (_^2),intervalIntegral.integral_const_mul,hu]; /-> ⊢ gg a l s k / ms (rr k) (rr (k + 1)) * ∫ (x : ℝ) in rr k..rr (k + 1), x ^ 2 * f x = gg a l s k * ((∫ (r : ℝ) in rr k..rr (k + 1), r ^ 2 * f r) / ms (rr k) (rr (k + 1))) -/ ring
  have p:=P (6*a+l) (by omega)
  --> p : psd 1400 fun i j => mat ((6 * a + l) / 6) ((6 * a + l) % 6) i j
  rw [show (6*a+l)/6=a by omega,show (6*a+l)%6=l by omega] at p
  --> p : psd 1400 fun i j => mat a l i j
  have Q n : quad n (mat a l) u=∑ k∈range n,(u k*dg a l k*u k-u k*(2*cc a l k)*u (k-1))+∑ s∈range 5,(∑ k∈range n,gg a l s k*u k)^2 := by
    unfold mat; rw [quad_add,quad_sum]; congr 1
    --> ⊢ quad n (fun i j => (if j = i then dg a l i else 0) - if j = i - 1 then 2 * cc a l i else 0) u = …
    · refine sum_congr rfl fun k hk=>?_
      --> k : ℕ;  hk : k ∈ range n
      --> ⊢ ∑ j ∈ range n, u k * … k j * u j = u k * dg a l k * u k - u k * (2 * cc a l k) * u (k - 1)
      have hk:=mem_range.1 hk
      --> hk : k < n
      simp [mul_sub,sub_mul,hk,show k-1<n by omega]
    --> ⊢ ∑ a_1 ∈ range 5, quad n (fun i j => gg a l a_1 i * gg a l a_1 j) u = …
    · refine sum_congr rfl fun s _=>?_
      --> s : ℕ;  x✝ : s ∈ range 5
      --> ⊢ quad n (fun i j => gg a l s i * gg a l s j) u = (∑ k ∈ range n, gg a l s k * u k) ^ 2
      rw [sq,sum_mul_sum]; /-> ⊢ … = ∑ i ∈ range n, ∑ j ∈ range n, gg a l s i * u i * (gg a l s j * u j) -/ exact sum_congr rfl fun _ _=>sum_congr rfl fun _ _=>by ring
  refine le_trans (show 0≤quad 1400 (mat a l) u from p u) ?_
  --> ⊢ quad 1400 (mat a l) u ≤ …
  simp only [Q,g,add_le_add_iff_right]
  --> ⊢ ∑ k ∈ range 1400, (u k * dg a l k * u k - u k * (2 * cc a l k) * u (k - 1)) ≤ …
  rw [radialEnergy,stI H (th a) (vv a) (fun t v r=>t*((r^2*deriv f r^2+l*(l+1)*f r^2)/2)+r^2*v*f r^2) (by simp) (by intros; /-> s✝ t✝ : ℝ  ⊢ Continuous fun r => s✝ * ((r ^ 2 * deriv f r ^ 2 + ↑l * (↑l + 1) * f r ^ 2) / 2) + r ^ 2 * t✝ * f r ^ 2 -/ fun_prop)]
  --> ⊢ … ≤ ∑ k ∈ range 1400, ∫ (r : ℝ) in rr k..rr (k + 1), th a k * ((r ^ 2 * deriv f r ^ 2 + ↑l * (↑l + 1) * f r ^ 2) / 2) + r ^ 2 * vv a k * f r ^ 2
  let F k:=cc a l k*(u k-u (k-1))
  let Φ k:=2*F k*(f (rr k)-u (k-1))-be a l (k-1)*F k^2-cc a l k*u (k-1)^2
  have z : ∑ k∈range 1400,(Φ (k+1)-Φ k)=0 := by rw [sum_range_sub]; /-> ⊢ Φ 1400 - Φ 0 = 0 -/ simp [Φ,F,c0,cn]
  refine (le_add_of_nonneg_right z.ge).trans ?_
  --> ⊢ … + ∑ k ∈ range 1400, (Φ (k + 1) - Φ k) ≤ …
  rw [←sum_add_distrib]
  --> ⊢ ∑ x ∈ range 1400, (u x * dg a l x * u x - u x * (2 * cc a l x) * u (x - 1) + (Φ (x + 1) - Φ x)) ≤ …
  refine sum_le_sum fun k hk=>?_
  --> k : ℕ;  hk : k ∈ range 1400
  --> ⊢ u k * dg a l k * u k - u k * (2 * cc a l k) * u (k - 1) + (Φ (k + 1) - Φ k) ≤ …
  have hk:=mem_range.1 hk
  --> hk : k < 1400
  refine le_trans ?_ (cell (q:=qc a l k) (p:=pc a l k) hf (rpo H hk.le) (R k hk) (T a ha k hk) (by positivity) rfl rfl (C k hk).1 (hu k) (F k) (F (k+1)))
  --> ⊢ … ≤ qc a l k * ms (rr k) (rr (k + 1)) * u k ^ 2 + 2 * (F (k + 1) * f (rr (k + 1)) - F k * f (rr k) - (F (k + 1) - F k) * u k) - (rr (k + 1) - rr k - tau (rr k) (rr (k + 1))) / pc a l k * F k ^ 2 - tau (rr k) (rr (k + 1)) / pc a l k * F (k + 1) ^ 2
  have h:=mul_le_mul_of_nonneg_right (C k hk).2 (sq_nonneg (u k-u (k-1)))
  --> h : cc a l k ^ 2 * (al a l k + be a l (k - 1)) * (u k - u (k - 1)) ^ 2 ≤ cc a l k * (u k - u (k - 1)) ^ 2
  simp only [Φ,F,Nat.add_sub_cancel,dg]
  generalize be a l (k-1)=y at h ⊢
  --> y : ℝ;  h : cc a l k ^ 2 * (al a l k + y) * (u k - u (k - 1)) ^ 2 ≤ cc a l k * (u k - u (k - 1)) ^ 2
  --> ⊢ (long)
  unfold al at h; unfold be
  --> h : cc a l k ^ 2 * ((rr (k + 1) - rr k - tau (rr k) (rr (k + 1))) / pc a l k + y) * (u k - u (k - 1)) ^ 2 ≤ cc a l k * (u k - u (k - 1)) ^ 2
  --> ⊢ (long)
  linear_combination h
lemma gmem (c l m) (p:Space) : MemLp (fun x=>timesHarmonic (st c) l m (x-p)) 2 := by
  have C:Continuous (solidHarmonic l m):=by fun_prop
  obtain ⟨A,a⟩:=stb c
  --> A : ℝ;  a : ∀ (r : ℝ), |st c r| ≤ A
  obtain ⟨B,b⟩:=(isCompact_closedBall (0:Space) 1).exists_bound_of_continuousOn C.continuousOn
  --> B : ℝ;  b : ∀ x ∈ Metric.closedBall 0 1, ‖solidHarmonic l m x‖ ≤ B
  refine HasCompactSupport.memLp_of_bound (C:=A*B) ?_ ?_ ?_
  --> ⊢ HasCompactSupport fun x => timesHarmonic (st c) l m (x - p)
  all_goals first
    | refine HasCompactSupport.intro (isCompact_closedBall p (rr 1400)) fun x h=>?_
      rw [timesHarmonic,sto H (.inr (by simpa [dist_eq_norm] using h)),zero_mul]
    | apply Measurable.aestronglyMeasurable; unfold timesHarmonic; have:=C.measurable; fun_prop
    | refine .of_forall fun x=>?_
      rw [timesHarmonic,norm_mul]
      exact mul_le_mul (a _) (b _ (by simp [norm_smul,inv_mul_le_one])) (norm_nonneg _) ((abs_nonneg _).trans (a 0))
lemma atom {a} (ha:a<7) {f:Fin 17→Space→ℝ} (h:AreOrbitals f) : -cost a≤∑ i,∫ x,st (th a) ‖x-ctr a‖*(gradSq (f i) x/2)+st (vv a) ‖x-ctr a‖*f i x^2 := by
  have T i:Test (f i):=⟨(h.1 i).1,(h.1 i).2⟩
  have li c:LocallyIntegrable (st c):=by
    obtain ⟨C,b⟩:=stb c
    --> C : ℝ;  b : ∀ (r : ℝ), |st c r| ≤ C
    exact (memLp_top_of_bound (stm c).aestronglyMeasurable C (.of_forall b)).locallyIntegrable le_top
  refine le_trans ?_ (sum_le_sum fun i _=>sum_radialEnergy_le (w:=st (th a)) (v:=st (vv a)) (ctr a) 5 (T i) (fun r _=>sum_nonneg fun k hk=>by
    --> i : Fin 17;  x✝¹ : i ∈ univ;  r : ℝ;  x✝ : r > 0;  k : ℕ;  hk : k ∈ range 1400
    --> ⊢ 0 ≤ if r ∈ Set.Ioc (rr k) (rr (k + 1)) then th a k else 0
    split_ifs; exacts [H.2.2.1 a ha k (mem_range.1 hk),le_rfl]) (li _) (by
    --> i : Fin 17;  x✝ : i ∈ univ  ⊢ LocallyIntegrable (fun r => r ^ 2 * st (vv a) r) volume
    rw [←locallyIntegrableOn_univ]; exact ((li _).locallyIntegrableOn _).continuousOn_mul (by fun_prop) isClosed_univ.isLocallyClosed) (stm _) (stm _) fun f hf=>by
    --> h : AreOrbitals f✝;  T : ∀ (i : Fin 17), Test (f✝ i);  i : Fin 17;  x✝ : i ∈ univ;  f : ℝ → ℝ
    --> hf : Test f  ⊢ 0 ≤ radialEnergy (st (th a)) (st (vv a)) 5 f
    have k:=radl H ha (l:=5) (by omega) hf
    --> k : 0 ≤ radialEnergy (st (th a)) (st (vv a)) 5 f + ∑ s ∈ range 5, (∫ (r : ℝ) in Set.Ioi 0, r ^ 2 * (gs a 5 s r * f r)) ^ 2
    rwa [sum_eq_zero,add_zero] at k
    --> ⊢ ∀ x ∈ range 5, (∫ (r : ℝ) in Set.Ioi 0, r ^ 2 * (gs a 5 x r * f r)) ^ 2 = 0
    intro s hs
    --> s : ℕ;  hs : s ∈ range 5  ⊢ (∫ (r : ℝ) in Set.Ioi 0, r ^ 2 * (gs a 5 s r * f r)) ^ 2 = 0
    have z (r:ℝ):gs a 5 s r=0:=by unfold gs st; /-> ⊢ (∑ k ∈ range 1400, if r ∈ Set.Ioc (rr k) (rr (k + 1)) then (fun k => gg a 5 s k / ms (rr k) (rr (k + 1))) k else 0) = 0 -/ exact sum_eq_zero fun k hk=>by simp [H.2.2.2.1 a ha s (mem_range.1 hs) k (mem_range.1 hk)]
    simp [z])
  --> ⊢ -cost a ≤ ∑ i, ∑ l ∈ range 5, ∑ m ∈ Icc (-↑l) ↑l, radialEnergy (st (th a)) (st (vv a)) l (partialWave (ctr a) l m (f i))
  rw [sum_comm,cost,←sum_neg_distrib]
  --> ⊢ ∑ x ∈ range 5, -((2 * ↑x + 1) * ∑ s ∈ range 5, ∑ k ∈ range 1400, gg a x s k ^ 2 / ms (rr k) (rr (k + 1))) ≤ ∑ y ∈ range 5, ∑ x, ∑ m ∈ Icc (-↑y) ↑y, radialEnergy (st (th a)) (st (vv a)) y (partialWave (ctr a) y m (f x))
  refine sum_le_sum fun l hl=>?_
  --> l : ℕ;  hl : l ∈ range 5
  --> ⊢ -((2 * ↑l + 1) * ∑ s ∈ range 5, ∑ k ∈ range 1400, gg a l s k ^ 2 / ms (rr k) (rr (k + 1))) ≤ ∑ x, ∑ m ∈ Icc (-↑l) ↑l, radialEnergy (st (th a)) (st (vv a)) l (partialWave (ctr a) l m (f x))
  conv_rhs => rw [sum_comm]
  --> ⊢ … ≤ ∑ y ∈ Icc (-↑l) ↑l, ∑ x, radialEnergy (st (th a)) (st (vv a)) l (partialWave (ctr a) l y (f x))
  have e (y:ℝ) : -((2*(l:ℝ)+1)*y)=∑ m∈Icc (-l:ℤ) l,-y := by
    rw [sum_const,show (Icc (-l:ℤ) l).card=2*l+1 by simp; omega]; /-> ⊢ -((2 * ↑l + 1) * y) = (2 * l + 1) • -y -/ simp
  rw [e]
  --> ⊢ ∑ m ∈ Icc (-↑l) ↑l, -… ≤ …
  refine sum_le_sum fun m hm=>?_
  --> m : ℤ;  hm : m ∈ Icc (-↑l) ↑l
  --> ⊢ … ≤ ∑ x, radialEnergy (st (th a)) (st (vv a)) l (partialWave (ctr a) l m (f x))
  have k:=sum_nonneg (s:=univ) fun i _=>radl H ha (l:=l) (by have:=mem_range.1 hl; omega) (test_partialWave (T i) (ctr a) l m)
  --> k : 0 ≤ ∑ i, (radialEnergy (st (th a)) (st (vv a)) l (partialWave (ctr a) l m (f i)) + ∑ s ∈ range 5, (∫ (r : ℝ) in Set.Ioi 0, r ^ 2 * (gs a l s r * partialWave (ctr a) l m (f i) r)) ^ 2)
  rw [sum_add_distrib,sum_comm] at k
  --> k : 0 ≤ ∑ x, radialEnergy (st (th a)) (st (vv a)) l (partialWave (ctr a) l m (f x)) + ∑ y ∈ range 5, ∑ x, (∫ (r : ℝ) in Set.Ioi 0, r ^ 2 * (gs a l y r * partialWave (ctr a) l m (f x) r)) ^ 2
  rw [neg_le_iff_add_nonneg]
  --> ⊢ 0 ≤ … + ∑ s ∈ range 5, ∑ k ∈ range 1400, gg a l s k ^ 2 / ms (rr k) (rr (k + 1))
  refine k.trans (add_le_add le_rfl (sum_le_sum fun s _=>?_))
  --> s : ℕ;  x✝ : s ∈ range 5
  --> ⊢ ∑ x, (∫ (r : ℝ) in Set.Ioi 0, r ^ 2 * (gs a l s r * partialWave (ctr a) l m (f x) r)) ^ 2 ≤ …
  have M p:MemLp (fun x=>timesHarmonic (gs a l s) l m (x-p)) 2:=gmem H _ l m p
  have L i:MemLp (f i) 2:=(T i).1.continuous.memLp_of_hasCompactSupport (T i).2
  refine le_trans (le_of_eq (sum_congr rfl fun i _=>?_)) ((QM.bessel univ (fun i _=>L i) (fun i _ j _=>h.2 i j) (M (ctr a))).trans (le_of_eq ?_))
  --> i : Fin 17;  x✝ : i ∈ univ
  --> ⊢ (∫ (r : ℝ) in Set.Ioi 0, r ^ 2 * (gs a l s r * partialWave (ctr a) l m (f i) r)) ^ 2 = (∫ (x : Space), f i x * timesHarmonic (gs a l s) l m (x - ctr a)) ^ 2
  · rw [←integral_timesHarmonic_mul _ ((M _).integrable_mul (L i))]; /-> ⊢ (∫ (x : Space), … * f i x) ^ 2 = (∫ (x : Space), f i x * timesHarmonic (gs a l s) l m (x - ctr a)) ^ 2 -/ simp only [mul_comm]
  --> ⊢ ∫ (x : Space), timesHarmonic (gs a l s) l m (x - ctr a) ^ 2 = …
  have N:=M 0
  --> N : MemLp (fun x => timesHarmonic (gs a l s) l m (x - 0)) 2 volume
  simp only [sub_zero] at N
  --> N : MemLp (fun x => timesHarmonic (gs a l s) l m x) 2 volume
  rw [integral_sub_right_eq_self (fun x=>timesHarmonic (gs a l s) l m x^2)]
  --> ⊢ ∫ (x : Space), timesHarmonic (gs a l s) l m x ^ 2 ∂volume = …
  simp only [sq (timesHarmonic _ _ _ _)]
  --> ⊢ ∫ (x : Space), timesHarmonic (gs a l s) l m x * timesHarmonic (gs a l s) l m x ∂volume = …
  rw [integral_timesHarmonic_mul_timesHarmonic hm hm (N.integrable_mul N),if_pos ⟨rfl,rfl⟩]
  --> ⊢ ∫ (r : ℝ) in Set.Ioi 0, r ^ 2 * (gs a l s r * gs a l s r) = …
  refine (stI H _ _ (fun s t r=>r^2*(s*t)) (by simp) (by intros; fun_prop)).trans (sum_congr rfl fun j hj=>?_)
  --> j : ℕ;  hj : j ∈ range 1400
  --> ⊢ ∫ (r : ℝ) in rr j..rr (j + 1), r ^ 2 * (gg a l s j / ms (rr j) (rr (j + 1)) * (gg a l s j / ms (rr j) (rr (j + 1)))) = gg a l s j ^ 2 / ms (rr j) (rr (j + 1))
  have:=msp (rpo H (mem_range.1 hj).le) (H.2.1 j (mem_range.1 hj))
  --> this : 0 < ms (rr j) (rr (j + 1))
  rw [intervalIntegral.integral_mul_const,msi]; /-> ⊢ ms (rr j) (rr (j + 1)) * … = … -/ field_simp
end
end
end

-- Module G
def G.Facts : Prop :=
  ((∀ «j» : ℕ, «j» < (32 : ℕ) → ((0 : ℝ) < (Numerics.«ww» «j»))) ∧ ((∀ «g» : ℕ, «g» < (10 : ℕ) → ((0 : ℝ) < (Numerics.«wv» «g»))) ∧ (∀ «a» : ℕ, «a» < (7 : ℕ) → (∀ «g» : ℕ, «g» < (10 : ℕ) → ((0 : ℝ) ≤ (Numerics.«qq» «a» «g»)))))) ∧
  (∀ «s» : ℕ, «s» < (12960000 : ℕ) → … (the rest restates the numerics in Lean)
section
open QM Numerics Finset
noncomputable section
lemma sofe (m r) : sof m r=softCoulomb m r := (softCoulomb_eq_boys m r).symm
lemma santi {m r s:ℝ} (h:0≤ m) (a:0≤r) (b:r≤ s) : softCoulomb m s≤ softCoulomb m r := by
  refine mul_le_mul_of_nonneg_left (intervalIntegral.integral_mono_on h (by cii) (by cii) fun t _=>?_) (by positivity)
  simp only [neg_mul]; gcongr
lemma smon {m r s:ℝ} (h:0≤ m) (a:0<r) (b:r≤ s) : softCoulomb m r*r≤ softCoulomb m s*s := by
  have c:=a.trans_le b
  --> c : 0 < s
  rw [softCoulomb_eq_erf _ a.ne',softCoulomb_eq_erf _ c.ne',div_mul_cancel₀ _ a.ne',div_mul_cancel₀ _ c.ne']
  --> ⊢ erf (m * r) ≤ erf (m * s)
  exact mul_le_mul_of_nonneg_left (intervalIntegral.integral_mono_interval le_rfl (by positivity) (by gcongr) (.of_forall fun _=>(Real.exp_pos _).le) (by cii)) (by positivity)
def Ur (a j:ℕ) (r:ℝ) := ∑ g∈range 10,qq a g*softCoulomb (1/√(ww j+wv g)) r
def res (a j:ℕ) (r:ℝ) := Ur a j r-ZZ a/r-(st (vv a) r-1/80000*(1/r^2))
lemma sdc (x y) : (sd x y:ℝ)=((x:ℝ)-y)^2 := by
  rcases le_total x y with h|h <;> simp [sd,Nat.sub_eq_zero_of_le h,Nat.cast_sub h] <;> ring
set_option maxHeartbeats 1000000 in
lemma point (Z:B.Facts) (H:R.Facts) (h:G.Facts) (x:Space) (hx:∀ a,x≠ctr a) :
    ∑ a∈range 7,st (th a) ‖x-ctr a‖≤0.9993 ∧ ∃ j<32,ee+sel j≤∑ a∈range 7,res a j ‖x-ctr a‖ := by
  obtain ⟨⟨_,_,Q⟩,I,X,M,F,G,_⟩:=h
  --> left✝¹ : ∀ j < 32, 0 < ww j;  left✝ : ∀ g < 10, 0 < wv g;  Q : ∀ a < 7, ∀ g < 10, 0 ≤ qq a g
  --> I : ∀ s < 12960000, isq s < 3600 ∧ isq s * isq s ≤ s ∧ s < (isq s + 1) * (isq s + 1)
  --> X : ∀ a < 7, ∀ k < 3, |↑(XI a k) / 1000 - 7.2 - XX a k| ≤ 1e-5 ∧ 4301 ≤ XI a k ∧ XI a k ≤ 10099
  --> M : ∀ m < 3600, ∀ a < 7, 0 ≤ HH a m ∧ (↑m / 200 + 260001e-7 < rr 1400 ∨ ∀ j < 32, MM a m j ≤ farv a j) ∧ (rr 0 < ↑m / 200 - 21e-3 ∨ ∀ j < 32, MM a m j ≤ UU a j 0) ∧ ∀ k < 1400, rr (k + 1) < ↑m / 200 - 21e-3 ∨ ↑m / 200 + 260001e-7 < rr k ∨ th a k ≤ HH a m ∧ ∀ j < 32, MM a m j ≤ UU a j (k + 1) - ZZ a / rr k - vv a k
  --> F : ee + sel 31 ≤ ∑ a ∈ range 7, farv a 31
  --> G : ∀ x < 600, ∀ y < 600, ∀ z < 600, ch (x / 3) (y / 3) (z / 3) < 32 ∧ ∑ a ∈ range 7, HH a (isq (bn a x y z)) ≤ 0.9993 ∧ ee + sel (ch (x / 3) (y / 3) (z / 3)) ≤ ∑ a ∈ range 7, MM a (isq (bn a x y z)) (ch (x / 3) (y / 3) (z / 3))
  --> right✝ : True
  have U {a} (ha:a<7) j k {r} (p:0<r) (h:r≤rr k) : UU a j k≤Ur a j r := sum_le_sum fun g hg=>by
    --> a : ℕ;  ha : a < 7;  j k : ℕ;  r : ℝ;  p : 0 < r;  h : r ≤ rr k;  g : ℕ;  hg : g ∈ range 10
    --> ⊢ qq a g * sof (1 / √(ww j + wv g)) (rr k) ≤ qq a g * softCoulomb (1 / √(ww j + wv g)) r
    rw [sofe]; /-> ⊢ qq a g * softCoulomb (1 / √(ww j + wv g)) (rr k) ≤ qq a g * softCoulomb (1 / √(ww j + wv g)) r -/ exact mul_le_mul_of_nonneg_left (santi (by positivity) p.le h) (Q a ha g (mem_range.1 hg))
  have far {a} (ha:a<7) j {r} (h:rr 1400<r) : farv a j≤res a j r := by
    have p:=rpo H le_rfl
    --> p : 0 < rr 1400
    have q:=p.trans h
    --> q : 0 < r
    have u : UU a j 1400*rr 1400≤Ur a j r*r := by
      simp only [UU,Ur,sum_mul,sofe,mul_assoc]
      --> ⊢ ∑ x ∈ range 10, qq a x * (softCoulomb (1 / √(ww j + wv x)) (rr 1400) * rr 1400) ≤ ∑ x ∈ range 10, qq a x * (softCoulomb (1 / √(ww j + wv x)) r * r)
      exact sum_le_sum fun g hg=>mul_le_mul_of_nonneg_left (smon (by positivity) p h.le) (Q a ha g (mem_range.1 hg))
    have b:farv a j≤0:=min_le_left _ _
    have c:farv a j≤UU a j 1400-ZZ a/rr 1400:=min_le_right _ _
    rw [le_sub_comm,div_le_iff₀ p] at c
    --> c : ZZ a ≤ (UU a j 1400 - farv a j) * rr 1400
    have d:ZZ a/r≤Ur a j r-farv a j:=by rw [div_le_iff₀ q]; /-> ⊢ ZZ a ≤ (Ur a j r - farv a j) * r -/ nlinarith only [u,b,c,h]
    rw [res,sto H (.inr h)]; /-> ⊢ farv a j ≤ Ur a j r - ZZ a / r - (0 - 1 / 80000 * (1 / r ^ 2)) -/ linarith only [d,(by positivity:0≤1/r^2)]
  have ck a (k:Fin 3):ctr a k=XX a k:=by fin_cases k <;> rfl
  have X' (a:ℕ) (ha:a<7) (k:Fin 3) : (4301:ℝ)≤XI a k∧(XI a k:ℝ)≤10099 := by exact_mod_cast (X a (ha:a<7) k k.2).2
  by_cases o:∃ k,7.2≤|x k|
  --> o : ∃ k, 7.2 ≤ |x.ofLp k|
  · obtain ⟨k,o⟩:=o
    --> k : Fin 3;  o : 7.2 ≤ |x.ofLp k|
    have d a (ha:a∈range 7):rr 1400<‖x-ctr a‖:=by
      have ha:=mem_range.1 ha
      --> ha : a < 7
      have n:|x k-ctr a k|≤‖x-ctr a‖:=PiLp.norm_apply_le (x-ctr a) k
      rw [ck,abs_le] at n
      --> n : -‖x - ctr a‖ ≤ x.ofLp k - XX a ↑k ∧ x.ofLp k - XX a ↑k ≤ ‖x - ctr a‖
      have b:=abs_le.1 (X a ha k k.2).1
      --> b : -1e-5 ≤ ↑(XI a ↑k) / 1000 - 7.2 - XX a ↑k ∧ ↑(XI a ↑k) / 1000 - 7.2 - XX a ↑k ≤ 1e-5
      have c:=X' a ha k
      --> c : 4301 ≤ ↑(XI a ↑k) ∧ ↑(XI a ↑k) ≤ 10099
      rcases le_abs.1 o with o|o <;> linarith only [o,n.1,n.2,b.1,b.2,c.1,c.2,H.1.2.2]
    refine ⟨?_,31,by omega,F.trans (sum_le_sum fun a ha=>far (mem_range.1 ha) _ (d a ha))⟩
    --> ⊢ ∑ a ∈ range 7, st (th a) ‖x - ctr a‖ ≤ 0.9993
    rw [sum_eq_zero fun a ha=>sto H (.inr (d a ha)) _]; /-> ⊢ 0 ≤ 0.9993 -/ norm_num
  --> o : ¬∃ k, 7.2 ≤ |x.ofLp k|
  have N k : ∃ n:ℕ,n<600∧|x k+7.2-(24*n+12)/1000|≤0.012 := by
    have ⟨a,b⟩:=abs_lt.1 (not_le.1 (not_exists.1 o k))
    --> a : -7.2 < x.ofLp k;  b : x.ofLp k < 7.2
    have c:=Nat.floor_le (a:=(x k+7.2)*(1000/24)) (by linarith only [a])
    --> c : ↑⌊(x.ofLp k + 7.2) * (1000 / 24)⌋₊ ≤ (x.ofLp k + 7.2) * (1000 / 24)
    have d:=Nat.lt_floor_add_one ((x k+7.2)*(1000/24))
    --> d : (x.ofLp k + 7.2) * (1000 / 24) < ↑⌊(x.ofLp k + 7.2) * (1000 / 24)⌋₊ + 1
    refine ⟨⌊(x k+7.2)*(1000/24)⌋₊,(Nat.cast_lt (α:=ℝ)).1 ?_,abs_le.2 ⟨?_,?_⟩⟩ <;> push_cast <;> linarith only [b,c,d]
  choose n nl nd using N
  --> n : Fin 3 → ℕ;  nl : ∀ (k : Fin 3), n k < 600
  --> nd : ∀ (k : Fin 3), |x.ofLp k + 7.2 - (24 * ↑(n k) + 12) / 1000| ≤ 12e-3
  obtain ⟨jl,g1,g2⟩:=G _ (nl 0) _ (nl 1) _ (nl 2)
  --> jl : ch (n 0 / 3) (n 1 / 3) (n 2 / 3) < 32
  --> g1 : ∑ a ∈ range 7, HH a (isq (bn a (n 0) (n 1) (n 2))) ≤ 0.9993
  --> g2 : ee + sel (ch (n 0 / 3) (n 1 / 3) (n 2 / 3)) ≤ ∑ a ∈ range 7, MM a (isq (bn a (n 0) (n 1) (n 2))) (ch (n 0 / 3) (n 1 / 3) (n 2 / 3))
  generalize ch (n 0/3) (n 1/3) (n 2/3)=j at jl g2
  --> j : ℕ;  jl : j < 32;  g2 : ee + sel j ≤ ∑ a ∈ range 7, MM a (isq (bn a (n 0) (n 1) (n 2))) j
  suffices k:∀ a∈range 7,st (th a) ‖x-ctr a‖≤HH a (isq (bn a (n 0) (n 1) (n 2)))∧MM a (isq (bn a (n 0) (n 1) (n 2))) j≤res a j ‖x-ctr a‖ from
    ⟨(sum_le_sum fun a h=>(k a h).1).trans g1,j,jl,g2.trans (sum_le_sum fun a h=>(k a h).2)⟩
  intro a ha
  --> a : ℕ;  ha : a ∈ range 7
  replace ha:=mem_range.1 ha
  --> ha : a < 7
  let y:Space:=.toLp 2 fun k=>(24*(n k:ℝ)+12-XI a k)/1000
  have ns (z:Space):‖z‖^2=z 0^2+z 1^2+z 2^2:=by simp [EuclideanSpace.norm_sq_eq,Fin.sum_univ_three]
  have d k : (x-ctr a-y) k^2≤0.0121^2 := by
    have b:=abs_le.1 (X a ha k k.2).1
    --> b : -1e-5 ≤ ↑(XI a ↑k) / 1000 - 7.2 - XX a ↑k ∧ ↑(XI a ↑k) / 1000 - 7.2 - XX a ↑k ≤ 1e-5
    have c:=abs_le.1 (nd k)
    --> c : -12e-3 ≤ x.ofLp k + 7.2 - (24 * ↑(n k) + 12) / 1000 ∧ x.ofLp k + 7.2 - (24 * ↑(n k) + 12) / 1000 ≤ 12e-3
    simp only [PiLp.sub_apply,ck,y]
    --> ⊢ (x.ofLp k - XX a ↑k - (24 * ↑(n k) + 12 - ↑(XI a ↑k)) / 1000) ^ 2 ≤ 121e-4 ^ 2
    apply sq_le_sq' <;> linarith only [b.1,b.2,c.1,c.2]
  have d':‖x-ctr a-y‖≤0.021:=le_of_sq_le_sq (by rw [ns]; linarith only [d 0,d 1,d 2]) (by norm_num)
  have t:=abs_le.1 ((abs_norm_sub_norm_le _ _).trans d')
  --> t : -21e-3 ≤ ‖x - ctr a‖ - ‖y‖ ∧ ‖x - ctr a‖ - ‖y‖ ≤ 21e-3
  let S (k:Fin 3):=sd (24*n k+12) (XI a k)
  have sb k:S k≤10200*10200:=by
    have b:=(X a ha k k.2).2
    --> b : 4301 ≤ XI a ↑k ∧ XI a ↑k ≤ 10099
    have:=nl k
    --> this : n k < 600
    apply Nat.mul_le_mul <;> omega
  have be:bn a (n 0) (n 1) (n 2)=(S 0+S 1+S 2)/25:=rfl
  obtain ⟨ml,m1,m2⟩:=I (bn a (n 0) (n 1) (n 2)) (by have:=sb 0; have:=sb 1; have:=sb 2; /-> this✝¹ : S 0 ≤ 10200 * 10200;  this✝ : S 1 ≤ 10200 * 10200;  this : S 2 ≤ 10200 * 10200  ⊢ bn a (n 0) (n 1) (n 2) < 12960000 -/ omega)
  --> ml : isq (bn a (n 0) (n 1) (n 2)) < 3600
  --> m1 : isq (bn a (n 0) (n 1) (n 2)) * isq (bn a (n 0) (n 1) (n 2)) ≤ bn a (n 0) (n 1) (n 2)
  --> m2 : bn a (n 0) (n 1) (n 2) < (isq (bn a (n 0) (n 1) (n 2)) + 1) * (isq (bn a (n 0) (n 1) (n 2)) + 1)
  generalize isq (bn a (n 0) (n 1) (n 2))=m at ml m1 m2 ⊢
  --> m : ℕ;  ml : m < 3600;  m1 : m * m ≤ bn a (n 0) (n 1) (n 2)
  --> m2 : bn a (n 0) (n 1) (n 2) < (m + 1) * (m + 1)
  --> ⊢ st (th a) ‖x - ctr a‖ ≤ HH a m ∧ MM a m j ≤ res a j ‖x - ctr a‖
  have e:‖y‖^2*1000000=(S 0:ℝ)+S 1+S 2:=by rw [ns]; simp only [S,sdc,y]; push_cast; /-> ⊢ (((24 * ↑(n 0) + 12 - ↑(XI a ↑0)) / 1000) ^ 2 + ((24 * ↑(n 1) + 12 - ↑(XI a ↑1)) / 1000) ^ 2 + ((24 * ↑(n 2) + 12 - ↑(XI a ↑2)) / 1000) ^ 2) * 1000000 = (24 * ↑(n 0) + 12 - ↑(XI a ↑0)) ^ 2 + (24 * ↑(n 1) + 12 - ↑(XI a ↑1)) ^ 2 + (24 * ↑(n 2) + 12 - ↑(XI a ↑2)) ^ 2 -/ ring
  have a1:25*((m:ℝ)*m)≤(S 0:ℝ)+S 1+S 2:=by exact_mod_cast (by omega:25*(m*m)≤S 0+S 1+S 2)
  have a2:(S 0:ℝ)+S 1+S 2≤25*(((m:ℝ)+1)*(m+1)):=by exact_mod_cast (by omega:S 0+S 1+S 2≤25*((m+1)*(m+1)))
  have b1:(m:ℝ)/200≤‖y‖:=le_of_sq_le_sq (by linarith only [e,a1]) (by positivity)
  have b2:‖y‖≤((m:ℝ)+1)/200:=le_of_sq_le_sq (by linarith only [e,a2]) (by positivity)
  have p:0<‖x-ctr a‖:=norm_pos_iff.2 (sub_ne_zero.2 (hx a))
  generalize ‖x-ctr a‖=r at t p ⊢
  --> r : ℝ;  t : -21e-3 ≤ r - ‖y‖ ∧ r - ‖y‖ ≤ 21e-3;  p : 0 < r
  --> ⊢ st (th a) r ≤ HH a m ∧ MM a m j ≤ res a j r
  have lo:(m:ℝ)/200-0.021≤r:=by linarith only [t.1,b1]
  have hi:r≤(m:ℝ)/200+0.0260001:=by linarith only [t.2,b2]
  obtain ⟨h0,h1,h2,h3⟩:=M m ml a ha
  --> h0 : 0 ≤ HH a m;  h1 : ↑m / 200 + 260001e-7 < rr 1400 ∨ ∀ j < 32, MM a m j ≤ farv a j
  --> h2 : rr 0 < ↑m / 200 - 21e-3 ∨ ∀ j < 32, MM a m j ≤ UU a j 0
  --> h3 : ∀ k < 1400, rr (k + 1) < ↑m / 200 - 21e-3 ∨ ↑m / 200 + 260001e-7 < rr k ∨ th a k ≤ HH a m ∧ ∀ j < 32, MM a m j ≤ UU a j (k + 1) - ZZ a / rr k - vv a k
  rcases loc r 1400 with h|h|⟨k,hk,h⟩
  --> h : r ≤ rr 0
  · simp only [res,sto H (.inl h)]
    --> ⊢ 0 ≤ HH a m ∧ MM a m j ≤ Ur a j r - ZZ a / r - (0 - 1 / 80000 * (1 / r ^ 2))
    have z:ZZ a/r≤1/80000*(1/r^2):=by
      field_simp; /-> ⊢ ZZ a * r * 80000 ≤ 1 -/ nlinarith only [(Z.1 a ha).2,p,h,H.1.2.1]
    exact ⟨h0,by linarith only [z,U ha j 0 p h,h2.resolve_left (lo.trans h).not_gt j jl]⟩
  --> h : rr 1400 < r
  · exact ⟨by rwa [sto H (.inr h)],(h1.resolve_left (h.le.trans hi).not_gt j jl).trans (far ha j h)⟩
  --> k : ℕ;  hk : k < 1400;  h : r ∈ Set.Ioc (rr k) (rr (k + 1))
  · have c:=((h3 k hk).resolve_left (lo.trans h.2).not_gt).resolve_left (h.1.le.trans hi).not_gt
    --> c : th a k ≤ HH a m ∧ ∀ j < 32, MM a m j ≤ UU a j (k + 1) - ZZ a / rr k - vv a k
    simp only [res,sti H hk h]
    --> ⊢ th a k ≤ HH a m ∧ MM a m j ≤ Ur a j r - ZZ a / r - (vv a k - 1 / 80000 * (1 / r ^ 2))
    exact ⟨c.1,by linarith only [c.2 j jl,U ha j _ p h.2,div_le_div_of_nonneg_left (Z.1 a ha).1 (rpo H hk.le) h.1.le,(by positivity:0≤1/r^2)]⟩
def ve (x:Space) := ee+∑ a∈range 7,(st (vv a) ‖x-ctr a‖-1/80000*(1/‖x-ctr a‖^2))
lemma stw (c) (p:Space) : Weight fun x:Space=>st c ‖x-p‖ := (sts c p).weight
@[fun_prop] lemma wve : Weight ve := (Weight.const _).add (Weight.sum _ fun a _=>(stw _ _).sub (by fun_prop))
lemma aec : ∀ᵐ x:Space,∀ a,x≠ctr a := ae_all_iff.2 fun _=>volume.ae_ne _
lemma spinb (Z:B.Facts) (H:R.Facts) (G:G.Facts) {f:Fin 17→Space→ℝ} (h:AreOrbitals f) : 17*ee-∑ a∈range 7,cost a≤∑ i,form₁ ve (f i) (f i) := by
  have k (u:Space→ℝ) (T:Test u) (n:∫ x,u x^2=1) : ee+∑ a∈range 7,(∫ x,st (th a) ‖x-ctr a‖*(gradSq u x/2)+st (vv a) ‖x-ctr a‖*u x^2)≤form₁ ve u u := by
    have t:=T.trial
    --> t : Trial u
    have g:Rapid (gradSq u):=by unfold gradSq; /-> ⊢ Rapid fun x => ∑ k, pd (unit k) u x ^ 2 -/ fun_prop
    have I (w:Space→ℝ) (h:Weight w):Integrable fun x=>w x*(gradSq u x/2):=by fun_prop
    have J (w:Space→ℝ) (h:Weight w):Integrable fun x=>w x*u x^2:=by fun_prop
    have A:∑ a∈range 7,∫ x,st (th a) ‖x-ctr a‖*(gradSq u x/2)≤∫ x,0.9993*(gradSq u x/2):=by
      rw [←integral_finsetSum _ fun a _=>I _ (stw _ _)]
      --> ⊢ ∫ (a : Space), ∑ i ∈ range 7, st (th i) ‖a - ctr i‖ * (gradSq u a / 2) ≤ …
      refine integral_mono_ae (integrable_finsetSum _ fun a _=>I _ (stw _ _)) (I _ (.const _)) (aec.mono fun x hx=>?_)
      --> x : Space;  hx : ∀ (a : ℕ), x ≠ ctr a
      --> ⊢ (fun a => ∑ i ∈ range 7, st (th i) ‖a - ctr i‖ * (gradSq u a / 2)) x ≤ (fun x => 0.9993 * (gradSq u x / 2)) x
      simp only [←sum_mul]
      --> ⊢ (∑ i ∈ range 7, st (th i) ‖x - ctr i‖) * (gradSq u x / 2) ≤ 0.9993 * (gradSq u x / 2)
      exact mul_le_mul_of_nonneg_right (point Z H G x hx).1 (by unfold gradSq; /-> ⊢ 0 ≤ (∑ k, pd (unit k) u x ^ 2) / 2 -/ positivity)
    have K a:=J (fun x=>st (vv a) ‖x-ctr a‖-1/80000*(1/‖x-ctr a‖^2)) ((stw _ _).sub (by fun_prop))
    --> K : ∀ (a : ℕ), Integrable (fun x => (st (vv a) ‖x - ctr a‖ - 1 / 80000 * (1 / ‖x - ctr a‖ ^ 2)) * u x ^ 2) volume
    have B a:(∫ x,st (vv a) ‖x-ctr a‖*u x^2)-(∫ x,gradSq u x)/20000≤∫ x,(st (vv a) ‖x-ctr a‖-1/80000*(1/‖x-ctr a‖^2))*u x^2:=by
      simp only [sub_mul]
      --> ⊢ … ≤ ∫ (x : Space), st (vv a) ‖x - ctr a‖ * u x ^ 2 - 1 / 80000 * (1 / ‖x - ctr a‖ ^ 2) * u x ^ 2
      rw [integral_sub (J _ (stw _ _)) (J _ (by fun_prop))]
      --> ⊢ … ≤ (∫ (a_1 : Space), st (vv a) ‖a_1 - ctr a‖ * u a_1 ^ 2) - ∫ (a_1 : Space), 1 / 80000 * (1 / ‖a_1 - ctr a‖ ^ 2) * u a_1 ^ 2
      simp only [mul_assoc,integral_const_mul]; /-> ⊢ … ≤ (∫ (x : Space), st (vv a) ‖x - ctr a‖ * u x ^ 2) - 1 / 80000 * ∫ (a_1 : Space), 1 / ‖a_1 - ctr a‖ ^ 2 * u a_1 ^ 2 -/ linarith only [hardy T (ctr a)]
    have C:=sum_le_sum (s:=range 7) fun a _=>B a
    --> C : ∑ i ∈ range 7, ((∫ (x : Space), st (vv i) ‖x - ctr i‖ * u x ^ 2) - (∫ (x : Space), gradSq u x) / 20000) ≤ ∑ i ∈ range 7, ∫ (x : Space), (st (vv i) ‖x - ctr i‖ - 1 / 80000 * (1 / ‖x - ctr i‖ ^ 2)) * u x ^ 2
    rw [sum_sub_distrib,sum_const,card_range,nsmul_eq_mul] at C
    --> C : (∑ x ∈ range 7, ∫ (x_1 : Space), st (vv x) ‖x_1 - ctr x‖ * u x_1 ^ 2) - ↑7 * ((∫ (x : Space), gradSq u x) / 20000) ≤ …
    rw [form₁_self wve t]
    --> ⊢ … ≤ (∫ (x : Space), gradSq u x) / 2 + ∫ (x : Space), ve x * u x ^ 2
    simp only [ve,add_mul,sum_mul,integral_add (I _ (stw _ _)) (J _ (stw _ _)),sum_add_distrib]
    --> ⊢ ee + ((∑ x ∈ range 7, ∫ (a : Space), st (th x) ‖a - ctr x‖ * (gradSq u a / 2)) + ∑ x ∈ range 7, ∫ (a : Space), st (vv x) ‖a - ctr x‖ * u a ^ 2) ≤ (∫ (x : Space), gradSq u x) / 2 + ∫ (x : Space), ee * u x ^ 2 + ∑ i ∈ range 7, (st (vv i) ‖x - ctr i‖ - 1 / 80000 * (1 / ‖x - ctr i‖ ^ 2)) * u x ^ 2
    rw [integral_add (J _ (.const _)) (integrable_finsetSum _ fun a _=>K a),integral_finsetSum _ fun a _=>K a,integral_const_mul,n]
    --> ⊢ … ≤ (∫ (x : Space), gradSq u x) / 2 + (ee * 1 + ∑ i ∈ range 7, ∫ (a : Space), (st (vv i) ‖a - ctr i‖ - 1 / 80000 * (1 / ‖a - ctr i‖ ^ 2)) * u a ^ 2)
    rw [integral_const_mul,integral_div] at A
    --> A : … ≤ 0.9993 * ((∫ (a : Space), gradSq u a) / 2)
    push_cast at C
    --> C : (∑ x ∈ range 7, ∫ (x_1 : Space), st (vv x) ‖x_1 - ctr x‖ * u x_1 ^ 2) - 7 * ((∫ (x : Space), gradSq u x) / 20000) ≤ ∑ i ∈ range 7, ∫ (x : Space), (st (vv i) ‖x - ctr i‖ - 1 / 80000 * (1 / ‖x - ctr i‖ ^ 2)) * u x ^ 2
    linarith only [A,C]
  have A:=sum_le_sum (s:=univ) fun i _=>k (f i) ⟨(h.1 i).1,(h.1 i).2⟩ (by simpa [sq] using h.2 i i)
  --> A : ∑ i, (ee + ∑ a ∈ range 7, ∫ (x : Space), st (th a) ‖x - ctr a‖ * (gradSq (f i) x / 2) + st (vv a) ‖x - ctr a‖ * f i x ^ 2) ≤ ∑ i, form₁ ve (f i) (f i)
  have B:=sum_le_sum fun a ha=>atom H (mem_range.1 ha) h
  --> B : ∑ i ∈ range 7, -cost i ≤ ∑ i ∈ range 7, ∑ i_1, ∫ (x : Space), st (th i) ‖x - ctr i‖ * (gradSq (f i_1) x / 2) + st (vv i) ‖x - ctr i‖ * f i_1 x ^ 2
  rw [sum_add_distrib,sum_comm,show ∑ _i:Fin 17,ee=17*ee by simp] at A
  --> A : 17 * ee + ∑ y ∈ range 7, ∑ x, ∫ (x_1 : Space), st (th y) ‖x_1 - ctr y‖ * (gradSq (f x) x_1 / 2) + st (vv y) ‖x_1 - ctr y‖ * f x x_1 ^ 2 ≤ ∑ i, form₁ ve (f i) (f i)
  rw [sum_neg_distrib] at B
  --> B : -∑ x ∈ range 7, cost x ≤ …
  linarith only [A,B]
lemma potl (Z:B.Facts) (H:R.Facts) (G:G.Facts) : ∀ᵐ x:Config 34,EN-JJ+∑ i,ve (x i)≤coulomb nuclei x+nuclearRepulsion nuclei := by
  filter_upwards [ae_distinct,ae_all_iff.2 fun i:Fin 34=>ae_particle aec i] with x d c
  --> x : Config 34;  d : ∀ (i j : Fin 34), i ≠ j → x i ≠ x j;  c : ∀ (i : Fin 34) (a : ℕ), x i ≠ ctr a
  choose j jl h using fun i=>(point Z H G (x i) (c i)).2
  --> j : Fin 34 → ℕ;  jl : ∀ (i : Fin 34), j i < 32
  --> h : ∀ (i : Fin 34), ee + sel (j i) ≤ ∑ a ∈ range 7, res a (j i) ‖x i - ctr a‖
  have o:=(onsager_clouds x (fun i=>G.1.1 _ (jl i)) (range 7×ˢrange 10) (fun p=>qq p.1 p.2) (fun p=>ctr p.1) (v:=fun p=>wv p.2) fun p hp=>G.1.2.1 _ (mem_range.1 (mem_product.1 hp).2)).trans (sum_le_sum fun i _=>sum_le_sum fun k hk=>softCoulomb_le _ (norm_pos_iff.2 (sub_ne_zero.2 (d i k (mem_Iio.1 hk).ne'))))
  --> o : ∑ i, (∑ a ∈ range 7 ×ˢ range 10, qq a.1 a.2 * softCoulomb (1 / √(ww (j i) + wv a.2)) ‖x i - ctr a.1‖ - 1 / √(2 * Real.pi * ww (j i))) - (∑ a ∈ range 7 ×ˢ range 10, ∑ b ∈ range 7 ×ˢ range 10, qq a.1 a.2 * softCoulomb (1 / √(wv a.2 + wv b.2)) ‖ctr a.1 - ctr b.1‖ * qq b.1 b.2) / 2 ≤ ∑ i, ∑ i_1 < i, 1 / ‖x i - x i_1‖
  have n a b:(if a≠b then √(∑ k∈range 3,(XX a k-XX b k)^2) else 0)=‖ctr a-ctr b‖:=by
    by_cases e:a=b
    --> e : a = b
    · simp [e]
    --> e : ¬a = b
    · simp [e,EuclideanSpace.norm_eq,ctr,Fin.sum_univ_three,sum_range_succ]
  have k:=sum_le_sum (s:=univ) fun i _=>h i
  --> k : ∑ i, (ee + sel (j i)) ≤ ∑ i, ∑ a ∈ range 7, res a (j i) ‖x i - ctr a‖
  simp only [JJ,n,sofe,coulomb,vne,vn,neg_neg,ene,ve,res,Ur,sel,sum_product,sum_add_distrib,sum_sub_distrib,mul_one_div] at o k ⊢
  --> o : ∑ x_1, ∑ x_2 ∈ range 7, ∑ x_3 ∈ range 10, qq x_2 x_3 * softCoulomb (1 / √(ww (j x_1) + wv x_3)) ‖x x_1 - ctr x_2‖ - ∑ x, 1 / √(2 * Real.pi * ww (j x)) - (∑ x ∈ range 7, ∑ x_1 ∈ range 10, ∑ x_2 ∈ range 7, ∑ x_3 ∈ range 10, qq x x_1 * softCoulomb (1 / √(wv x_1 + wv x_3)) ‖ctr x - ctr x_2‖ * qq x_2 x_3) / 2 ≤ ∑ i, ∑ i_1 < i, 1 / ‖x i - x i_1‖
  --> k : ∑ x, ee + ∑ x, 1 / √(2 * Real.pi * ww (j x)) ≤ ∑ x_1, ∑ x_2 ∈ range 7, ∑ g ∈ range 10, qq x_2 g * softCoulomb (1 / √(ww (j x_1) + wv g)) ‖x x_1 - ctr x_2‖ - ∑ x_1, ∑ x_2 ∈ range 7, ZZ x_2 / ‖x x_1 - ctr x_2‖ - (∑ x_1, ∑ x_2 ∈ range 7, st (vv x_2) ‖x x_1 - ctr x_2‖ - ∑ x_1, ∑ x_2 ∈ range 7, 1 / 80000 / ‖x x_1 - ctr x_2‖ ^ 2)
  --> ⊢ EN - (∑ x ∈ range 7, ∑ x_1 ∈ range 10, ∑ x_2 ∈ range 7, ∑ x_3 ∈ range 10, qq x x_1 * softCoulomb (1 / √(wv x_1 + wv x_3)) ‖ctr x - ctr x_2‖ * qq x_2 x_3) / 2 + (∑ x, ee + (∑ x_1, ∑ x_2 ∈ range 7, st (vv x_2) ‖x x_1 - ctr x_2‖ - ∑ x_1, ∑ x_2 ∈ range 7, 1 / 80000 / ‖x x_1 - ctr x_2‖ ^ 2)) ≤ ∑ x_1, ∑ j < x_1, 1 / ‖x x_1 - x j‖ - ∑ x_1, ∑ x_2 ∈ range 7, ZZ x_2 / ‖x x_1 - ctr x_2‖ + EN
  linarith only [o,k]
end
end

-- Module L
section
open QM Numerics Finset
noncomputable section
lemma lower (Z:B.Facts) (H:R.Facts) (G:G.Facts) {f g:Fin 17→Space→ℝ} (hf:AreOrbitals f) (hg:AreOrbitals g) : EN-JJ+34*ee-2*∑ a∈range 7,cost a≤hartreeFock nuclei f g := by
  have e {f:Fin 17→Space→ℝ} (h:AreOrbitals f):∃ a,Orbitals 17 a∧f=fun i:Fin 17=>a i:=by
    refine ⟨fun i=>if h:i<17 then f ⟨i,h⟩ else 0,⟨fun i hi=>?_,fun i hi j hj=>?_⟩,by simp⟩
    --> i : ℕ;  hi : i < 17  ⊢ Trial (if h : i < 17 then f ⟨i, h⟩ else 0)
    · simp only [dif_pos hi]; /-> ⊢ Trial (f ⟨i, hi⟩) -/ exact Test.trial ⟨(h.1 _).1,(h.1 _).2⟩
    --> i : ℕ;  hi : i < 17;  j : ℕ;  hj : j < 17
    --> ⊢ ∫ (y : Space), (if h : i < 17 then f ⟨i, h⟩ else 0) y * (if h : j < 17 then f ⟨j, h⟩ else 0) y = if i = j then 1 else 0
    · simp [hi,hj,h.2]
  have x:=spinb Z H G hf
  --> x : 17 * ee - ∑ a ∈ range 7, cost a ≤ ∑ i, form₁ ve (f i) (f i)
  have y:=spinb Z H G hg
  --> y : 17 * ee - ∑ a ∈ range 7, cost a ≤ ∑ i, form₁ ve (g i) (g i)
  obtain ⟨a,A,rfl⟩:=e hf
  --> a : ℕ → Orbital;  A : Orbitals 17 a;  hf : AreOrbitals fun i => a ↑i
  --> x : 17 * ee - ∑ a ∈ range 7, cost a ≤ ∑ i, form₁ ve ((fun i => a ↑i) i) ((fun i => a ↑i) i)
  --> ⊢ EN - JJ + 34 * ee - 2 * ∑ a ∈ range 7, cost a ≤ hartreeFock nuclei (fun i => a ↑i) g
  obtain ⟨b,B,rfl⟩:=e hg
  --> b : ℕ → Orbital;  B : Orbitals 17 b;  hg : AreOrbitals fun i => b ↑i
  --> y : 17 * ee - ∑ a ∈ range 7, cost a ≤ ∑ i, form₁ ve ((fun i => b ↑i) i) ((fun i => b ↑i) i)
  --> ⊢ EN - JJ + 34 * ee - 2 * ∑ a ∈ range 7, cost a ≤ hartreeFock nuclei (fun i => a ↑i) fun i => b ↑i
  let S:Particles 34:=⟨fun _=>1,fun x=>EN-JJ+∑ i,ve (x i),fun _=>True⟩
  have t:TwoBody S.potential (EN-JJ) ve (fun _ _=>0):=⟨by simp [S],by simp,wve,fun _ _ _=>.const _⟩
  --> t : TwoBody S.potential (EN - JJ) ve fun x x_1 => 0
  have W:Weight S.potential:=by have:=wve; /-> this : Weight ve -/ first | exact t.weight | (dsimp only [S]; fun_prop)
  have s:=(elements_form (S:=S) (fun _=>rfl) t).single A B rfl
  have T:=(occupy_spec (N:=34) A B rfl).1
  --> T : Trial (occupy 34 17 a b)
  rw [hfe A B,HF,←elm.single A B rfl]
  --> ⊢ … ≤ form (molecule 34 17 nuclei) (occupy 34 17 a b) (occupy 34 17 a b)
  generalize occupy 34 17 a b=ψ at s T ⊢
  --> ψ : Config 34 → ℝ;  T : Trial ψ
  --> ⊢ EN - JJ + 34 * ee - 2 * ∑ a ∈ range 7, cost a ≤ form (molecule 34 17 nuclei) ψ ψ
  have V:=Weight.molecule (N:=34) 17 nuclei
  --> V : Weight (molecule 34 17 nuclei).potential
  have J (w:Config 34→ℝ) (h:Weight w):Integrable fun x=>w x*ψ x^2:=by fun_prop
  trans form S ψ ψ
  --> ⊢ EN - JJ + 34 * ee - 2 * ∑ a ∈ range 7, cost a ≤ form S ψ ψ
  · rw [s]; simp only [mul_zero,integral_zero,sub_zero,sum_const_zero,sum_range] at x y ⊢
    --> x : 17 * ee - ∑ i, cost ↑i ≤ ∑ x, form₁ ve (a ↑x) (a ↑x)
    --> y : 17 * ee - ∑ i, cost ↑i ≤ ∑ x, form₁ ve (b ↑x) (b ↑x)
    --> ⊢ EN - JJ + 34 * ee - 2 * ∑ i, cost ↑i ≤ EN - JJ + ∑ i, form₁ ve (a ↑i) (a ↑i) + ∑ i, form₁ ve (b ↑i) (b ↑i) + (0 + 0 + 0 + 0) / 2
    linarith only [x,y]
  --> ⊢ form S ψ ψ ≤ form (molecule 34 17 nuclei) ψ ψ
  rw [form_self,form_self,energy_eq W T,energy_eq V T]
  --> ⊢ ∑ i, (∫ (x : Config 34), gradSqOf i ψ x) / (2 * S.mass i) + ∫ (x : Fin 34 → Space), S.potential x * ψ x ^ 2 ≤ ∑ i, (∫ (x : Config 34), gradSqOf i ψ x) / (2 * (molecule 34 17 nuclei).mass i) + ∫ (x : Fin 34 → Space), (molecule 34 17 nuclei).potential x * ψ x ^ 2
  exact add_le_add le_rfl (integral_mono_ae (J _ W) (J _ V) ((potl Z H G).mono fun x h=>mul_le_mul_of_nonneg_right h (sq_nonneg _)))
end
end

-- Module U
def U.Facts : Prop :=
  (∀ «p» : ℕ, «p» < Numerics.«NB» → ((0 : ℝ) < (Numerics.«ex» «p»))) ∧
  (∀ «i» : ℕ, «i» < (17 : ℕ) → ((0 : ℝ) < (Numerics.«GW» «i» «i»))) ∧
  True
section
open QM Numerics Finset
noncomputable section
def bas (p:ℕ) := gto (ex p) !₂[ce p 0,ce p 1,ce p 2] (fun _=>0)
lemma wsum {ι} (s:Finset ι) (σ:ι→ι) (hs:∀ x∈s,σ x∈s) (hi:∀ x,σ (σ x)=x) (f g:ι→ℝ) (h:∀ x,f x+f (σ x)=g x+g (σ x)) : ∑ x∈s,f x=∑ x∈s,g x := by
  have e (f:ι→ℝ) : ∑ x∈s,f (σ x)=∑ x∈s,f x := sum_nbij' σ σ hs hs (fun x _=>hi x) (fun x _=>hi x) (fun _ _=>rfl)
  have:=sum_congr (rfl:s=s) fun x _=>h x
  --> this : ∑ x ∈ s, (f x + f (σ x)) = ∑ x ∈ s, (g x + g (σ x))
  rw [sum_add_distrib,sum_add_distrib,e f,e g] at this
  --> this : ∑ x ∈ s, f x + ∑ x ∈ s, f x = ∑ x ∈ s, g x + ∑ x ∈ s, g x
  linarith
lemma wts (p q) : (wt p q:ℝ)=2-wt q p := by unfold wt; /-> ⊢ ↑(if q < p then 2 else if p = q then 1 else 0) = 2 - ↑(if p < q then 2 else if q = p then 1 else 0) -/ split_ifs <;> first | omega | norm_num
lemma sym4 (S:Finset ℕ) : ∑ p∈S,∑ q∈S,∑ r∈S,∑ s∈S,((DM p q+DM p q)*(DM r s+DM r s)-DM p s*DM q r-DM p s*DM q r)*eri p q r s=∑ p∈S,∑ q∈S,∑ r∈S,∑ s∈S,(w4 p q r s:ℝ)*tm p q r s := by
  have d p q : DM p q=DM q p := by simp only [DM,mul_comm]
  have P p q k : pr p q k=pr q p k := by
    unfold pr qm_product; dsimp only; rw [qm_expansion]; conv_rhs => rw [qm_expansion]
    simp; /-> ⊢ ex p * ex q / (ex p + ex q) * (ce p k - ce q k) ^ 2 = ex q * ex p / (ex q + ex p) * (ce q k - ce p k) ^ 2 -/ ring
  have K p q : KK p q=KK q p := by simp only [KK,P p q,add_comm]
  have C p q k : PC p q k=PC q p k := by simp only [PC,add_comm]
  have e p q r s : eri p q r s=eri q p r s := by simp only [eri,K p q,C p q,add_comm]
  have f p q r s : eri p q r s=eri r s p q := by
    simp only [eri,er0,sub_sq_comm (PC p q _),add_comm (ex p+ex q),mul_comm (ex p+ex q),mul_comm (KK p q)]
  have t p q r s : tm p q r s=tm q p r s := by unfold tm; rw [e p q,d p q]; /-> ⊢ (4 * DM q p * DM r s - DM p s * DM q r - DM q s * DM p r) * eri q p r s = (4 * DM q p * DM r s - DM q s * DM p r - DM p s * DM q r) * eri q p r s -/ ring
  have u p q r s : tm p q r s=tm r s p q := by unfold tm; rw [f p q,d p s,d q r,d q s,d p r]; /-> ⊢ (4 * DM p q * DM r s - DM s p * DM r q - DM s q * DM r p) * eri r s p q = (4 * DM r s * DM p q - DM r q * DM s p - DM s q * DM r p) * eri r s p q -/ ring
  simp only [←sum_product']
  --> ⊢ ∑ x ∈ S ×ˢ S ×ˢ S ×ˢ S, ((DM x.1 x.2.1 + DM x.1 x.2.1) * (DM x.2.2.1 x.2.2.2 + DM x.2.2.1 x.2.2.2) - DM x.1 x.2.2.2 * DM x.2.1 x.2.2.1 - DM x.1 x.2.2.2 * DM x.2.1 x.2.2.1) * eri x.1 x.2.1 x.2.2.1 x.2.2.2 = ∑ x ∈ S ×ˢ S ×ˢ S ×ˢ S, ↑(w4 x.1 x.2.1 x.2.2.1 x.2.2.2) * tm x.1 x.2.1 x.2.2.1 x.2.2.2
  trans ∑ x∈S×ˢS×ˢS×ˢS,(wt x.1 x.2.1:ℝ)*tm x.1 x.2.1 x.2.2.1 x.2.2.2
  --> ⊢ … = ∑ x ∈ S ×ˢ S ×ˢ S ×ˢ S, ↑(wt x.1 x.2.1) * tm x.1 x.2.1 x.2.2.1 x.2.2.2
  · refine wsum _ (fun x=>(x.2.1,x.1,x.2.2)) (by simp +contextual) (fun _=>rfl) _ _ fun ⟨p,q,r,s⟩=>?_
    --> x✝ : ℕ × ℕ × ℕ × ℕ;  p q r s : ℕ  ⊢ (long)
    dsimp only [tm]; rw [wts q p,e q p,d q p]; /-> ⊢ ((DM p q + DM p q) * (DM r s + DM r s) - DM p s * DM q r - DM p s * DM q r) * eri p q r s + ((DM p q + DM p q) * (DM r s + DM r s) - DM q s * DM p r - DM q s * DM p r) * eri p q r s = ↑(wt p q) * ((4 * DM p q * DM r s - DM p s * DM q r - DM q s * DM p r) * eri p q r s) + (2 - ↑(wt p q)) * ((4 * DM p q * DM r s - DM q s * DM p r - DM p s * DM q r) * eri p q r s) -/ ring
  --> ⊢ ∑ x ∈ S ×ˢ S ×ˢ S ×ˢ S, ↑(wt x.1 x.2.1) * tm x.1 x.2.1 x.2.2.1 x.2.2.2 = …
  trans ∑ x∈S×ˢS×ˢS×ˢS,(wt x.1 x.2.1:ℝ)*wt x.2.2.1 x.2.2.2*tm x.1 x.2.1 x.2.2.1 x.2.2.2
  --> ⊢ … = ∑ x ∈ S ×ˢ S ×ˢ S ×ˢ S, ↑(wt x.1 x.2.1) * ↑(wt x.2.2.1 x.2.2.2) * tm x.1 x.2.1 x.2.2.1 x.2.2.2
  · refine wsum _ (fun x=>(x.1,x.2.1,x.2.2.2,x.2.2.1)) (by simp +contextual) (fun _=>rfl) _ _ fun ⟨p,q,r,s⟩=>?_
    --> x✝ : ℕ × ℕ × ℕ × ℕ;  p q r s : ℕ  ⊢ (long)
    dsimp only; rw [wts s r,u p q s r,t s r,u r s]; /-> ⊢ ↑(wt p q) * tm p q r s + ↑(wt p q) * tm p q r s = ↑(wt p q) * ↑(wt r s) * tm p q r s + ↑(wt p q) * (2 - ↑(wt r s)) * tm p q r s -/ ring
  --> ⊢ ∑ x ∈ S ×ˢ S ×ˢ S ×ˢ S, ↑(wt x.1 x.2.1) * ↑(wt x.2.2.1 x.2.2.2) * tm x.1 x.2.1 x.2.2.1 x.2.2.2 = …
  · refine wsum _ (fun x=>(x.2.2.1,x.2.2.2,x.1,x.2.1)) (by simp +contextual) (fun _=>rfl) _ _ fun ⟨p,q,r,s⟩=>?_
    --> x✝ : ℕ × ℕ × ℕ × ℕ;  p q r s : ℕ  ⊢ (long)
    simp only [w4,Nat.cast_mul]; rw [wts (r*r+s*s),u r s]; /-> ⊢ ↑(wt p q) * ↑(wt r s) * tm p q r s + ↑(wt r s) * ↑(wt p q) * tm p q r s = ↑(wt p q) * ↑(wt r s) * ↑(wt (p * p + q * q) (r * r + s * s)) * tm p q r s + ↑(wt r s) * ↑(wt p q) * (2 - ↑(wt (p * p + q * q) (r * r + s * s))) * tm p q r s -/ ring
lemma upper (h:U.Facts) : ∃ a,Orbitals 17 a ∧ HF a a=EU := by
  obtain ⟨e,w,_⟩:=h
  --> e : ∀ p < NB, 0 < ex p;  w : ∀ i < 17, 0 < GW i i;  right✝ : True
  have T p (hp:p<NB) : Trial (bas p) := by have:=e p hp; unfold bas; /-> this : 0 < ex p  ⊢ Trial (gto (ex p) !₂[ce p 0, ce p 1, ce p 2] fun x => 0) -/ fun_prop (disch:=assumption)
  have P {p q} hp hq:=add_pos (e p hp) (e q hq)
  --> P : ∀ {p q : ℕ}, p < NB → q < NB → 0 < ex p + ex q
  have o : Orbitals 17 (combine NB bas GU) := orbitals_of_gramSchmidt T SS co GW
    (fun p hp q hq=>by unfold bas; rw [gto_overlap (P hp hq),Fin.prod_univ_three]; /-> p : ℕ;  hp : p < NB;  q : ℕ;  hq : q < NB  ⊢ qm_overlap (ex p) (!₂[ce p 0, ce p 1, ce p 2].ofLp 0) 0 (ex q) (!₂[ce q 0, ce q 1, ce q 2].ofLp 0) 0 * qm_overlap (ex p) (!₂[ce p 0, ce p 1, ce p 2].ofLp 1) 0 (ex q) (!₂[ce q 0, ce q 1, ce q 2].ofLp 1) 0 * qm_overlap (ex p) (!₂[ce p 0, ce p 1, ce p 2].ofLp 2) 0 (ex q) (!₂[ce q 0, ce q 1, ce q 2].ofLp 2) 0 = SS p q -/ rfl)
    (fun j _ i _=>by rw [GW]; try simp only [sum_range,sum_attach]) (fun i p=>by rw [GU]; try simp only [sum_range,sum_attach]) w
  have H p (hp:p<NB) q (hq:q<NB) : form₁ vn (bas p) (bas q)=hc p q := by
    have a:=T p hp
    --> a : Trial (bas p)
    have b:=T q hq
    --> b : Trial (bas q)
    have c k : ∫ x,1/‖x-ctr k‖*(bas p x*bas q x)=att p q k := by
      unfold bas; rw [gto_coulomb (P hp hq)]
      --> ⊢ (2 * Real.pi / (ex p + ex q) * hermiteSum (ex p) !₂[ce p 0, ce p 1, ce p 2] (fun x => 0) (ex q) !₂[ce q 0, ce q 1, ce q 2] (fun x => 0) fun t => hermiteCoulomb 0 (ex p + ex q) t (productCentre (ex p) !₂[ce p 0, ce p 1, ce p 2] (ex q) !₂[ce q 0, ce q 1, ce q 2] - ctr k)) = att p q k
      simp [hermiteSum,hermiteCoulomb_zero,att,KK,pr,PC,productCentre,ctr,sum_range_succ]; ring
    rw [form₁_eq wvn a b]
    --> ⊢ ∑ k, (∫ (x : Space), pd (unit k) (bas p) x * pd (unit k) (bas q) x) / 2 + ∫ (x : Space), vn x * (bas p x * bas q x) = hc p q
    simp only [vn,neg_mul,sum_mul,integral_neg,mul_assoc]
    --> ⊢ … + -∫ (a : Space), ∑ x ∈ range 7, ZZ x * (1 / ‖a - ctr x‖ * (bas p a * bas q a)) = hc p q
    rw [integral_finsetSum _ (fun _ _=>by fun_prop)]
    --> ⊢ … + -∑ i ∈ range 7, ∫ (a : Space), ZZ i * (1 / ‖a - ctr i‖ * (bas p a * bas q a)) = hc p q
    simp only [integral_const_mul,c]
    --> ⊢ … + -∑ x ∈ range 7, ZZ x * att p q x = hc p q
    simp [bas,gto_slopes (P hp hq),Fin.sum_univ_three,Fin.prod_univ_three,hc,sl,ov]; ring
  have G p (hp:p<NB) q (hq:q<NB) r (hr:r<NB) s (hs:s<NB) : rep (bas p*bas q) (bas r*bas s)=eri p q r s := by
    simp only [rep,bas,Pi.mul_apply]; rw [gto_repulsion (P hp hq) (P hr hs)]
    simp [hermiteSum,hermiteCoulomb_zero,eri,er0,KK,pr,PC,productCentre,sum_range_succ]; simp only [div_eq_mul_inv,mul_inv]; ac_rfl
  refine ⟨_,o,(elm.single o o rfl).symm.trans ?_⟩
  --> ⊢ form (molecule 34 17 nuclei) (occupy 34 17 (combine NB bas GU) (combine NB bas GU)) (occupy 34 17 (combine NB bas GU) (combine NB bas GU)) = EU
  rw [elm.density T (P:=DM) (Q:=DM) o o rfl (fun _ _=>rfl) (fun _ _=>rfl)]
  --> ⊢ EN + ∑ p ∈ range NB, ∑ q ∈ range NB, (DM p q + DM p q) * form₁ vn (bas p) (bas q) + (∑ p ∈ range NB, ∑ q ∈ range NB, ∑ r ∈ range NB, ∑ s ∈ range NB, ((DM p q + DM p q) * (DM r s + DM r s) - DM p s * DM q r - DM p s * DM q r) * rep (bas p * bas q) (bas r * bas s)) / 2 = EU
  have z (n:ℕ) (x:ℝ) : (if n=0 then 0 else n*x)=n*x := by split_ifs with h <;> simp [h]
  simp only [EU,z,←sym4]
  --> ⊢ … = EN + ∑ p ∈ range NB, ∑ q ∈ range NB, (DM p q + DM p q) * hc p q + (∑ p ∈ range NB, ∑ q ∈ range NB, ∑ r ∈ range NB, ∑ s ∈ range NB, ((DM p q + DM p q) * (DM r s + DM r s) - DM p s * DM q r - DM p s * DM q r) * eri p q r s) / 2
  simp only [sum_range,H _ (Fin.is_lt _) _ (Fin.is_lt _),G _ (Fin.is_lt _) _ (Fin.is_lt _) _ (Fin.is_lt _) _ (Fin.is_lt _)]
end
end

-- Module Main
def Main.Facts : Prop :=
  ((-(345.983 : ℝ)) ≤ (((((Numerics.«EN») - (Numerics.«JJ»)) + ((34 : ℝ) * (Numerics.«ee»))) - ((2 : ℝ) * (∑ «a» ∈ Finset.range (7 : ℕ), (Numerics.«cost» «a»)))))) ∧
  (((Numerics.«EU»)) < (-(292.8016 : ℝ))) ∧
  True
theorem Facts.B (h : _root_.Facts) : B.Facts :=
  ⟨h.1, trivial⟩
theorem Facts.R (h : _root_.Facts) : R.Facts :=
  ⟨h.2.1, h.2.2.1, h.2.2.2.1, h.2.2.2.2.1, h.2.2.2.2.2.1, h.2.2.2.2.2.2.1, trivial⟩
theorem Facts.G (h : _root_.Facts) : G.Facts :=
  ⟨h.2.2.2.2.2.2.2.1, h.2.2.2.2.2.2.2.2.1, h.2.2.2.2.2.2.2.2.2.1, h.2.2.2.2.2.2.2.2.2.2.1, h.2.2.2.2.2.2.2.2.2.2.2.1, h.2.2.2.2.2.2.2.2.2.2.2.2.1, trivial⟩
theorem Facts.U (h : _root_.Facts) : U.Facts :=
  ⟨h.2.2.2.2.2.2.2.2.2.2.2.2.2.1, h.2.2.2.2.2.2.2.2.2.2.2.2.2.2.1, trivial⟩
theorem Facts.Main (h : _root_.Facts) : Main.Facts :=
  ⟨h.2.2.2.2.2.2.2.2.2.2.2.2.2.2.2.1, h.2.2.2.2.2.2.2.2.2.2.2.2.2.2.2.2.1, trivial⟩
section
theorem main : Facts → Claim (-345.983) ∧ ¬Claim (-292.8016) := by
  intro h
  --> h : Facts
  obtain ⟨a,o,e⟩:=upper h.U
  --> a : ℕ → QM.Orbital;  o : QM.Orbitals 17 a;  e : HF a a = Numerics.EU
  obtain ⟨b,p,l⟩:=upp (E:= -292.8016) o (e.trans_lt h.Main.2.1)
  --> b : Fin 17 → Space → ℝ;  p : AreOrbitals b;  l : hartreeFock nuclei b b < -292.8016
  have k : (-345.983:ℝ)∈lowerBounds {E | ∃ (α β:Fin 17→Space→ℝ),AreOrbitals α∧AreOrbitals β∧E=hartreeFock nuclei α β} := by
    rintro _ ⟨f,g,x,y,rfl⟩
    --> f g : Fin 17 → Space → ℝ;  x : AreOrbitals f;  y : AreOrbitals g  ⊢ -345.983 ≤ hartreeFock nuclei f g
    exact le_trans h.Main.1 (lower h.B h.R h.G x y)
  exact ⟨le_csInf ⟨_,b,b,p,p,rfl⟩ k,not_le.2 ((csInf_le ⟨_,k⟩ ⟨b,b,p,p,rfl⟩).trans_lt l)⟩
end
```
